# BeHO far from a surface: bounds proved in Lean

## Problem

I want rigorous lower and upper bounds on the energy of interaction between a distant surface and the radical BeHO (SMILES [BeH][O]), in hartree. A perfect conductor fills the half-space z ≤ 0, where the wave function vanishes, and the lowest nucleus is at z = 15 bohr. Each charge q has an instantaneous mirror image of charge −q, and the energy includes half of the Coulomb energy between all the charges and all the images. The interaction is the lowest energy with the surface minus that without it. Otherwise the Hamiltonian is the nonrelativistic Coulomb one, with fixed point nuclei, and the energy includes their repulsion. The Lean file below gives their positions in bohr.

## Result

The exact value is between -6.7121 and 3.9588.

## The claim in Lean 4

```lean
import Mathlib

open MeasureTheory

abbrev Space := EuclideanSpace ℝ (Fin 3)

/-- `N` quantum particles: their masses, their potential energy, and a condition on their wave function. -/
structure Particles (N : ℕ) where
  mass : Fin N → ℝ
  potential : (Fin N → Space) → ℝ
  Allowed : ((Fin N → Space) → ℝ) → Prop

def Particles.IsState {N : ℕ} (S : Particles N) (ψ : (Fin N → Space) → ℝ) : Prop :=
  ContDiff ℝ (⊤ : ℕ∞) ψ ∧ HasCompactSupport ψ ∧ S.Allowed ψ ∧ ∫ x, ψ x ^ 2 = 1

noncomputable def kinetic {N : ℕ} (mass : Fin N → ℝ) (ψ : (Fin N → Space) → ℝ)
    (x : Fin N → Space) : ℝ :=
  ∑ i, ∑ k, fderiv ℝ ψ x (Pi.single i (EuclideanSpace.single k 1)) ^ 2 / (2 * mass i)

noncomputable def Particles.energy {N : ℕ} (S : Particles N) (ψ : (Fin N → Space) → ℝ) : ℝ :=
  ∫ x, (kinetic S.mass ψ x + S.potential x * ψ x ^ 2)

noncomputable def Particles.groundEnergy {N : ℕ} (S : Particles N) : ℝ :=
  sInf (S.energy '' {ψ | S.IsState ψ})

/-- The Pauli principle for electrons, of which the first `up` have spin up and the rest spin down. -/
def Pauli {N : ℕ} (up : ℕ) (ψ : (Fin N → Space) → ℝ) : Prop :=
  ∀ i j : Fin N, i ≠ j → (i.val < up ↔ j.val < up) → ∀ x, ψ (x ∘ Equiv.swap i j) = -ψ x

/-- The Coulomb energy of electrons at `x`, among nuclei given as (charge, position). -/
noncomputable def coulomb {N : ℕ} (nuclei : List (ℝ × Space)) (x : Fin N → Space) : ℝ :=
  ∑ i, ((∑ j ∈ Finset.Iio i, 1 / ‖x i - x j‖) - (nuclei.map fun n => n.1 / ‖x i - n.2‖).sum)

/-- The Coulomb repulsion of the nuclei, with each pair counted once. -/
noncomputable def nuclearRepulsion : List (ℝ × Space) → ℝ
  | [] => 0
  | n :: rest => (rest.map fun m => n.1 * m.1 / ‖n.2 - m.2‖).sum + nuclearRepulsion rest

/-- `N` electrons, `up` of them with spin up, among fixed nuclei. -/
noncomputable def molecule (N up : ℕ) (nuclei : List (ℝ × Space)) : Particles N where
  mass _ := 1
  potential x := coulomb nuclei x + nuclearRepulsion nuclei
  Allowed := Pauli up

/-- The same particles, with a further condition on their wave function. -/
def Particles.restrict {N : ℕ} (S : Particles N) (P : ((Fin N → Space) → ℝ) → Prop) : Particles N :=
  { S with Allowed := fun ψ => S.Allowed ψ ∧ P ψ }

/-- The same particles, with `V` added to their potential energy. -/
def Particles.perturb {N : ℕ} (S : Particles N) (V : (Fin N → Space) → ℝ) : Particles N :=
  { S with potential := fun x => S.potential x + V x }

/-- The energy levels, by the min-max principle. They are counted from 0, with multiplicity. -/
noncomputable def Particles.level {N : ℕ} (S : Particles N) (k : ℕ) : ℝ :=
  sInf {E | ∃ ψ : Fin (k + 1) → (Fin N → Space) → ℝ, ∀ c : Fin (k + 1) → ℝ, ∑ a, c a ^ 2 = 1 →
    S.IsState (∑ a, c a • ψ a) ∧ S.energy (∑ a, c a • ψ a) ≤ E}

noncomputable def mean {N : ℕ} (f ψ : (Fin N → Space) → ℝ) : ℝ :=
  ∫ x, f x * ψ x ^ 2

/-- The value of `A` in the ground state, or its least value if there are several: the lower limit of
`A ψ` as the energy of `ψ` tends to the lowest. -/
noncomputable def Particles.groundValue {N : ℕ} (S : Particles N) (A : ((Fin N → Space) → ℝ) → ℝ) : ℝ :=
  sSup {a | ∃ ε > 0, ∀ ψ, S.IsState ψ → S.energy ψ ≤ S.groundEnergy + ε → a ≤ A ψ}

/-- The same particles, kept inside `region` by a hard wall. -/
def Particles.confine {N : ℕ} (S : Particles N) (region : Set Space) : Particles N :=
  S.restrict fun ψ => ∀ x, ψ x ≠ 0 → ∀ i, x i ∈ region

/-- The energy of the nuclei, and of electrons at `x`, with their images in a conductor that fills z ≤ 0. -/
noncomputable def imageEnergy {N : ℕ} (nuclei : List (ℝ × Space)) (x : Fin N → Space) : ℝ :=
  let charges : List (ℝ × Space) := nuclei ++ List.ofFn fun i => (-1, x i)
  (charges.map fun a =>
    (charges.map fun b => a.1 * -b.1 / ‖a.2 - !₂[b.2 0, b.2 1, -b.2 2]‖).sum).sum / 2

/-- `molecule` above a surface that its electrons can't enter. The images are `κ` times a conductor's. -/
noncomputable def aboveSurface (κ : ℝ) (N up : ℕ) (nuclei : List (ℝ × Space)) : Particles N :=
  ((molecule N up nuclei).perturb fun x => κ * imageEnergy nuclei x).confine {r | 0 < r 2}

noncomputable def nuclei : List (ℝ × Space) :=
  [(4, !₂[1.533, 0, 15]), (8, !₂[-1.27, 0, 15]), (1, !₂[4.026, 0, 15])]

noncomputable def quantity : ℝ :=
  (aboveSurface 1 13 7 nuclei).groundEnergy - (molecule 13 7 nuclei).groundEnergy

def Claim (bound : ℝ) : Prop :=
  bound ≤ quantity
```

## Numerical facts

These assertions were checked in ball arithmetic. The proof assumes them, as the proposition `Facts` about exact real numbers, with their definitions in the namespace `Numerics`. A body of `...` stands for an array in the certificate.

```python
def r(i:Nat)->Real: ...
def u(i:Nat)->Real: ...
def g(i:Nat,k:Nat)->Real: ...
def lo(z:Real,Z:Real,p:Real,P:Real)->Real:
    return (3*P**2+P/4)/z+(1-p)/32+13*max(0,(1-p)/(15-Z)-1/(15+Z))
def hi(Z:Real,p:Real)->Real:
    return 13+13*(1-p)*((Z+Z**2/30)/(15-Z))-15*(p/(4*Z))
def zz(i:Nat)->Real:
    return 0.1+real(i)/10000
def pp(L:Real,i:Nat)->Real:
    return sin(pi/2*(zz(i)/L))**2
assert r(0)==0
assert all(0<=r(i) and 13.76/sqrt(225+r(i)**2)-12*u(i)+sum(g(i,k)*g(i,k) for k in range(6))/2<=0.4711 for i in range(1200))
assert all(u(i)+u(j)+sum(g(i,k)*g(j,k) for k in range(6))<=(1/(r(i+1)+r(j+1)) if i<1199 and j<1199 else 0) for i in range(1200) for j in range(1200))
assert all(lo(zz(i),zz(i+1),pp(12,i)-0.0001,pp(12,i)+0.0001)<=0.29175 for i in range(119001))
assert all(hi(zz(i+1),pp(5,i)-0.0001)<=13.76 for i in range(49001))
```

The certificate's arrays, by value or by size: r: 1200; g: 1200 × 6; u: 1200.

## Proof

Comments that start with `-->` or `/->` are Lean's own output: what is new in the first goal and its hypotheses before the next tactic, apart from very long entries. In them, … is a subterm that hasn't changed since that goal or hypothesis was last shown.

```lean
noncomputable section
set_option maxHeartbeats 1000000
open Finset Filter Topology
abbrev I := Fin 13
abbrev X := I → Space
instance : (volume : Measure X).IsAddHaarMeasure := Measure.pi.isAddHaarMeasure _
@[fun_prop] lemma cz (k:Fin 3) (y:Space) : ContinuousAt (fun y:Space=>y k) y := Continuous.continuousAt (by fun_prop)
def ee (i:I) (k:Fin 3) : X := Pi.single i (EuclideanSpace.single k 1)
def D (f:X→ℝ) (v x:X) := fderiv ℝ f x v
structure Sm (f:X→ℝ) : Prop where
  s : ContDiff ℝ (⊤:ℕ∞) f
  c : HasCompactSupport f
def Ok (f V:X→ℝ) := Integrable (fun x => V x*f x^2)
def T (f:X→ℝ) (i:I) := ∑ k, ∫ x, D f (ee i k) x^2
def Nm (f:X→ℝ) := ∫ x, f x^2
variable {f V W:X→ℝ}
lemma Sm.d (h:Sm f) : Differentiable ℝ f := h.s.differentiable (by simp)
lemma Sm.dc (h:Sm f) (v) : Continuous (D f v) := (h.s.continuous_fderiv (by simp)).clm_apply continuous_const
lemma Sm.int (h:Sm f) (c:∀x∈tsupport f,ContinuousAt V x) (z:∀x,f x=0→V x=0) : Integrable V :=
  (ContinuousOn.integrableOn_compact h.c (fun x hx => (c x hx).continuousWithinAt)).integrable_of_forall_notMem_eq_zero fun x hx => z x (image_eq_zero_of_notMem_tsupport hx)
lemma Sm.ok (h:Sm f) (c:∀x∈tsupport f,ContinuousAt V x) : Ok f V :=
  h.int (fun x hx => (c x hx).mul ((h.d x).continuousAt.pow 2)) (by simp +contextual)
lemma Sm.k (h:Sm f) (c:ℝ) : Ok f (fun _=>c) := h.ok fun _ _=>continuousAt_const
lemma Sm.di (h:Sm f) (v) : Integrable (fun x=>D f v x^2) :=
  (ContinuousOn.integrableOn_compact h.c ((h.dc v).pow 2).continuousOn).integrable_of_forall_notMem_eq_zero fun x hx=>by simp [D,fderiv_of_notMem_tsupport ℝ hx]
def Has (f V:X→ℝ) (a:ℝ) := Ok f V ∧ mean V f=a
lemma Ok.h (h:Ok f V) : Has f V (mean V f) := ⟨h,rfl⟩
lemma Sm.h (h:Sm f) (c:ℝ) : Has f (fun _=>c) (c*Nm f) := ⟨h.k c,integral_const_mul _ _⟩
lemma Has.add {a b} (h:Has f V a) (g:Has f W b) : Has f (fun x=>V x+W x) (a+b) := by
  rw [←h.2,←g.2]; simp only [Has,Ok,mean,add_mul]; /-> ⊢ Integrable (fun x => V x * f x ^ 2 + W x * f x ^ 2) volume ∧ ∫ (x : Fin 13 → Space), V x * f x ^ 2 + W x * f x ^ 2 = (∫ (x : Fin 13 → Space), V x * f x ^ 2) + ∫ (x : Fin 13 → Space), W x * f x ^ 2 -/ exact ⟨Integrable.add h.1 g.1,integral_add h.1 g.1⟩
lemma Has.sub {a b} (h:Has f V a) (g:Has f W b) : Has f (fun x=>V x-W x) (a-b) := by
  rw [←h.2,←g.2]; simp only [Has,Ok,mean,sub_mul]; /-> ⊢ Integrable (fun x => V x * f x ^ 2 - W x * f x ^ 2) volume ∧ ∫ (x : Fin 13 → Space), V x * f x ^ 2 - W x * f x ^ 2 = (∫ (x : Fin 13 → Space), V x * f x ^ 2) - ∫ (x : Fin 13 → Space), W x * f x ^ 2 -/ exact ⟨Integrable.sub h.1 g.1,integral_sub h.1 g.1⟩
lemma Has.mul {a} (h:Has f V a) (c:ℝ) : Has f (fun x=>c*V x) (c*a) := by
  rw [←h.2]; simp only [Has,Ok,mean,mul_assoc]; /-> ⊢ Integrable (fun x => c * (V x * f x ^ 2)) volume ∧ ∫ (x : Fin 13 → Space), c * (V x * f x ^ 2) = c * ∫ (x : Fin 13 → Space), V x * f x ^ 2 -/ exact ⟨Integrable.const_mul h.1 c,integral_const_mul _ _⟩
lemma Has.sum {J} [Fintype J] {V:J→X→ℝ} {a:J→ℝ} (h:∀j,Has f (V j) (a j)) : Has f (fun x=>∑j,V j x) (∑j,a j) := by
  simp only [Has,Ok,mean,sum_mul]
  --> ⊢ Integrable (fun x => ∑ i, V i x * f x ^ 2) volume ∧ ∫ (x : Fin 13 → Space), ∑ i, V i x * f x ^ 2 = ∑ j, a j
  exact ⟨integrable_finset_sum _ fun j _=>(h j).1,(integral_finset_sum _ fun j _=>(h j).1).trans (sum_congr rfl fun j _=>(h j).2)⟩
lemma Has.ae {a b} (h:Has f V a) (g:Has f W b) (l:∀ᵐ x,f x≠0→V x≤W x) : a≤b := by
  rw [←h.2,←g.2]; refine integral_mono_ae h.1 g.1 (l.mono fun x hx=>?_)
  --> x : X;  hx : f x ≠ 0 → V x ≤ W x  ⊢ (fun x => V x * f x ^ 2) x ≤ (fun x => W x * f x ^ 2) x
  by_cases z:f x=0
  --> z : f x = 0
  · simp [z]
  --> z : ¬f x = 0
  · exact mul_le_mul_of_nonneg_right (hx z) (sq_nonneg _)
lemma Has.le {a b} (h:Has f V a) (g:Has f W b) (l:∀x,f x≠0→V x≤W x) : a≤b := h.ae g (.of_forall l)
lemma Dl {x v:X} (h:DifferentiableAt ℝ f x) : HasDerivAt (fun t:ℝ=>f (x+t•v)) (D f v x) 0 := h.hasFDerivAt.hasLineDerivAt v
lemma lin (a b:ℝ) : HasDerivAt (fun t:ℝ=>a+t*b) b 0 := (hasDerivAt_mul_const b).const_add a
lemma ric (h:Sm f) (v:X) (g d:X→ℝ) (c:∀x∈tsupport f,ContinuousAt g x ∧ ContinuousAt d x ∧ HasDerivAt (fun t:ℝ=>g (x+t•v)) (d x) 0) :
    ∃a,Has f (fun x=>d x-g x^2) a ∧ a≤∫x,D f v x^2 := by
  have a:Ok f d := h.ok fun x hx=>(c x hx).2.1
  have b:Ok f (fun x=>g x^2) := h.ok fun x hx=>(c x hx).1.pow 2
  have e:Integrable (fun x=>g x*(2*f x*D f v x)) := h.int (fun x hx=>(c x hx).1.mul ((continuousAt_const.mul (h.d x).continuousAt).mul (h.dc v).continuousAt)) (by simp +contextual)
  have p:∫x,g x*(2*f x*D f v x) = -∫x,d x*f x^2 :=
    integral_bilinear_hasLineDerivAt_right_eq_neg_left_of_integrable (B:=ContinuousLinearMap.mul ℝ ℝ) (f:=g) (f':=d) (g:=fun x=>f x^2) (g':=fun x=>2*f x*D f v x) (v:=v) a e (h.ok fun x hx=>(c x hx).1) (fun x hx=>(c x (by simpa [tsupport,Function.support] using hx)).2.2) (fun x _=>((Dl (v:=v) (h.d x)).fun_pow 2).congr_deriv (by simp))
  refine ⟨_,a.h.sub b.h,?_⟩
  --> ⊢ mean d f - mean (fun x => g x ^ 2) f ≤ ∫ (x : X), D f v x ^ 2
  have q:=integral_mono e.neg ((h.di v).add b) (fun x=>by dsimp; /-> x : X  ⊢ -(g x * (2 * f x * D f v x)) ≤ D f v x ^ 2 + g x ^ 2 * f x ^ 2 -/ nlinarith [sq_nonneg (D f v x+g x*f x)])
  --> q : ∫ (x : X), (-fun x => g x * (2 * f x * D f v x)) x ≤ ∫ (x : X), ((fun x => D f v x ^ 2) + fun x => (fun x => g x ^ 2) x * f x ^ 2) x
  rw [integral_neg',integral_add' (h.di v) b] at q
  --> q : -∫ (a : X), g a * (2 * f a * D f v a) ≤ (∫ (a : X), D f v a ^ 2) + ∫ (a : X), (fun x => g x ^ 2) a * f a ^ 2
  unfold mean; /-> ⊢ (∫ (x : Fin 13 → Space), d x * f x ^ 2) - ∫ (x : Fin 13 → Space), (fun x => g x ^ 2) x * f x ^ 2 ≤ ∫ (x : X), D f v x ^ 2 -/ linarith
lemma fat (hf:Sm f) (F:ℝ→X→ℝ) (B:ℝ) (m:Measurable V) (p:∀x,0≤V x) (h:∀e>0,(∀x,0≤F e x) ∧ Ok f (F e) ∧ mean (F e) f≤B)
    (l:∀x,V x≠0→ ContinuousAt (F · x) 0 ∧ F 0 x=V x) : Ok f V ∧ mean V f≤B := by
  have H:=fun n:ℕ=>h (1/(n+1)) (by positivity)
  --> H : ∀ (n : ℕ), (∀ (x : X), 0 ≤ F (1 / (↑n + 1)) x) ∧ Ok f (F (1 / (↑n + 1))) ∧ mean (F (1 / (↑n + 1))) f ≤ B
  have P:=fun n x=>mul_nonneg ((H n).1 x) (sq_nonneg (f x))
  --> P : ∀ (n : ℕ) (x : X), 0 ≤ F (1 / (↑n + 1)) x * f x ^ 2
  have b:0≤B := (integral_nonneg (P 0)).trans (H 0).2.2
  have q:0≤ᵐ[volume] fun x=>V x*f x^2 := .of_forall fun x=>mul_nonneg (p x) (sq_nonneg _)
  have M:AEStronglyMeasurable (fun x=>V x*f x^2) volume := (m.mul (hf.d.continuous.pow 2).measurable).aestronglyMeasurable
  have k:∫⁻x,ENNReal.ofReal (V x*f x^2)≤ENNReal.ofReal B := by
    refine le_trans (lintegral_mono fun x=>?_) ((lintegral_liminf_le' (u:=atTop) fun n=>(Integrable.aemeasurable (H n).2.1).ennreal_ofReal).trans ?_)
    --> x : X
    --> ⊢ ENNReal.ofReal (V x * f x ^ 2) ≤ liminf (fun i => ENNReal.ofReal (F (1 / (↑i + 1)) x * f x ^ 2)) atTop
    · by_cases z:V x=0
      --> z : V x = 0
      · simp [z]
      --> z : ¬V x = 0
      rw [←(l x z).2]
      --> ⊢ ENNReal.ofReal (F 0 x * f x ^ 2) ≤ liminf (fun i => ENNReal.ofReal (F (1 / (↑i + 1)) x * f x ^ 2)) atTop
      exact (ENNReal.tendsto_ofReal (((l x z).1.tendsto.comp tendsto_one_div_add_atTop_nhds_zero_nat).mul_const (f x^2))).liminf_eq.ge
    --> ⊢ liminf (fun i => ∫⁻ (a : X), ENNReal.ofReal (F (1 / (↑i + 1)) a * f a ^ 2)) atTop ≤ ENNReal.ofReal B
    · refine liminf_le_of_frequently_le' (.of_forall fun n=>?_)
      --> n : ℕ  ⊢ ∫⁻ (a : X), ENNReal.ofReal (F (1 / (↑n + 1)) a * f a ^ 2) ≤ ENNReal.ofReal B
      rw [←ofReal_integral_eq_lintegral_ofReal (H n).2.1 (.of_forall (P n))]
      --> ⊢ ENNReal.ofReal (∫ (x : X), F (1 / (↑n + 1)) x * f x ^ 2) ≤ ENNReal.ofReal B
      exact ENNReal.ofReal_le_ofReal (H n).2.2
  have o:Ok f V := ⟨M,(hasFiniteIntegral_iff_ofReal q).2 (k.trans_lt (by simp))⟩
  rw [←ofReal_integral_eq_lintegral_ofReal o q] at k
  --> k : ENNReal.ofReal (∫ (x : X), V x * f x ^ 2) ≤ ENNReal.ofReal B
  exact ⟨o,(ENNReal.ofReal_le_ofReal_iff b).1 k⟩
lemma coul (h:Sm f) (i:I) (u:X→Space) (c:Continuous u) (d:∀x (t:ℝ) k,u (x+t•ee i k)=u x+t•EuclideanSpace.single k 1) :
    Ok f (fun x=>1/‖u x‖) ∧ mean (fun x=>1/‖u x‖) f≤(T f i+169*Nm f)/26 := by
  apply fat h (fun e x=>1/√(‖u x‖^2+e)) _ (by fun_prop) (fun x=>by positivity)
  --> ⊢ ∀ e > 0, (∀ (x : X), 0 ≤ 1 / √(‖u x‖ ^ 2 + e)) ∧ (Ok f fun x => 1 / √(‖u x‖ ^ 2 + e)) ∧ mean (fun x => 1 / √(‖u x‖ ^ 2 + e)) f ≤ (T f i + 169 * Nm f) / 26
  · intro e he
    --> e : ℝ;  he : e > 0
    let s:=fun x=>√(‖u x‖^2+e)
    have sp:∀x,0<s x := fun x=>by positivity
    have sc:Continuous s := by fun_prop
    have o:Ok f (fun x=>1/s x) := h.ok fun x _=>continuousAt_const.div sc.continuousAt (sp x).ne'
    have R:=fun k=>ric h (ee i k) (fun x=>13*(u x k/s x)) (fun x=>13/s x-u x k^2*(13/s x^3)) (fun x _=>by
      --> k : Fin 3;  x : X;  x✝ : x ∈ tsupport f
      --> ⊢ ContinuousAt (fun x => 13 * ((u x).ofLp k / s x)) x ∧ ContinuousAt (fun x => 13 / s x - (u x).ofLp k ^ 2 * (13 / s x ^ 3)) x ∧ HasDerivAt (fun t => 13 * ((u (x + t • ee i k)).ofLp k / s (x + t • ee i k))) (13 / s x - (u x).ofLp k ^ 2 * (13 / s x ^ 3)) 0
      have:=sp x
      --> this : 0 < s x
      refine ⟨by fun_prop (disch:=positivity),by fun_prop (disch:=positivity),?_⟩
      --> ⊢ HasDerivAt (fun t => 13 * ((u (x + t • ee i k)).ofLp k / s (x + t • ee i k))) (13 / s x - (u x).ofLp k ^ 2 * (13 / s x ^ 3)) 0
      have E:∀t:ℝ,s (x+t•ee i k)=√((‖u x‖^2+e)+t*(2*u x k)+t^2) := fun t=>by
        --> t : ℝ  ⊢ s (x + t • ee i k) = √(‖u x‖ ^ 2 + e + t * (2 * (u x).ofLp k) + t ^ 2)
        simp [s,d,norm_add_sq_real,inner_smul_right,EuclideanSpace.inner_single_right,norm_smul]; congr 1; /-> ⊢ ‖u x‖ ^ 2 + 2 * (t * (u x).ofLp k) + t ^ 2 + e = ‖u x‖ ^ 2 + e + t * (2 * (u x).ofLp k) + t ^ 2 -/ ring
      have Q:=((lin (u x k) 1).fun_div (((lin (‖u x‖^2+e) (2*u x k)).fun_add (hasDerivAt_pow 2 (0:ℝ))).sqrt (by simp; positivity)) (by simpa [s] using this.ne')).const_mul 13
      --> Q : HasDerivAt (fun y => 13 * (((u x).ofLp k + y * 1) / √(‖u x‖ ^ 2 + e + y * (2 * (u x).ofLp k) + y ^ 2))) (13 * ((1 * √(‖u x‖ ^ 2 + e + 0 * (2 * (u x).ofLp k) + 0 ^ 2) - ((u x).ofLp k + 0 * 1) * ((2 * (u x).ofLp k + ↑2 * 0 ^ (2 - 1)) / (2 * √(‖u x‖ ^ 2 + e + 0 * (2 * (u x).ofLp k) + 0 ^ 2)))) / √(‖u x‖ ^ 2 + e + 0 * (2 * (u x).ofLp k) + 0 ^ 2) ^ 2)) 0
      refine (Q.congr_deriv ?_).congr_of_eventuallyEq (.of_forall fun t=>by simp [E,d])
      --> ⊢ 13 * ((1 * √(‖u x‖ ^ 2 + e + 0 * (2 * (u x).ofLp k) + 0 ^ 2) - ((u x).ofLp k + 0 * 1) * ((2 * (u x).ofLp k + ↑2 * 0 ^ (2 - 1)) / (2 * √(‖u x‖ ^ 2 + e + 0 * (2 * (u x).ofLp k) + 0 ^ 2)))) / √(‖u x‖ ^ 2 + e + 0 * (2 * (u x).ofLp k) + 0 ^ 2) ^ 2) = 13 / s x - (u x).ofLp k ^ 2 * (13 / s x ^ 3)
      norm_num [show √(‖u x‖^2+e)=s x from rfl]; /-> ⊢ 13 * ((s x - (u x).ofLp k * (2 * (u x).ofLp k / (2 * s x))) / s x ^ 2) = … -/ field_simp)
    --> R : ∀ (k : Fin 3), ∃ a, Has f (fun x => 13 / s x - (u x).ofLp k ^ 2 * (13 / s x ^ 3) - (13 * ((u x).ofLp k / s x)) ^ 2) a ∧ a ≤ ∫ (x : X), D f (ee i k) x ^ 2
    choose a A B using R
    --> a : Fin 3 → ℝ
    --> A : ∀ (k : Fin 3), Has f (fun x => 13 / s x - (u x).ofLp k ^ 2 * (13 / s x ^ 3) - (13 * ((u x).ofLp k / s x)) ^ 2) (a k)
    --> B : ∀ (k : Fin 3), a k ≤ ∫ (x : X), D f (ee i k) x ^ 2
    refine ⟨fun x=>by positivity,o,?_⟩
    --> ⊢ mean (fun x => 1 / √(‖u x‖ ^ 2 + e)) f ≤ (T f i + 169 * Nm f) / 26
    have L:=((o.h.mul 26).sub (h.h 169)).le (Has.sum A) (fun x _=>by
      --> x : X;  x✝ : f x ≠ 0
      --> ⊢ 26 * (1 / s x) - 169 ≤ ∑ j, (13 / s x - (u x).ofLp j ^ 2 * (13 / s x ^ 3) - (13 * ((u x).ofLp j / s x)) ^ 2)
      have p:=sp x
      --> p : 0 < s x
      have q:s x^2=‖u x‖^2+e := Real.sq_sqrt (by positivity)
      simp only [EuclideanSpace.real_norm_sq_eq,Fin.sum_univ_three] at q ⊢
      --> q : s x ^ 2 = (u x).ofLp 0 ^ 2 + (u x).ofLp 1 ^ 2 + (u x).ofLp 2 ^ 2 + e
      --> ⊢ 26 * (1 / s x) - 169 ≤ 13 / s x - (u x).ofLp 0 ^ 2 * (13 / s x ^ 3) - (13 * ((u x).ofLp 0 / s x)) ^ 2 + (13 / s x - (u x).ofLp 1 ^ 2 * (13 / s x ^ 3) - (13 * ((u x).ofLp 1 / s x)) ^ 2) + (13 / s x - (u x).ofLp 2 ^ 2 * (13 / s x ^ 3) - (13 * ((u x).ofLp 2 / s x)) ^ 2)
      generalize s x=r at *
      --> r : ℝ;  p : 0 < r;  q : r ^ 2 = (u x).ofLp 0 ^ 2 + (u x).ofLp 1 ^ 2 + (u x).ofLp 2 ^ 2 + e
      --> ⊢ 26 * (1 / r) - 169 ≤ 13 / r - (u x).ofLp 0 ^ 2 * (13 / r ^ 3) - (13 * ((u x).ofLp 0 / r)) ^ 2 + (13 / r - (u x).ofLp 1 ^ 2 * (13 / r ^ 3) - (13 * ((u x).ofLp 1 / r)) ^ 2) + (13 / r - (u x).ofLp 2 ^ 2 * (13 / r ^ 3) - (13 * ((u x).ofLp 2 / r)) ^ 2)
      have w:0≤r^2-(u x 0^2+u x 1^2+u x 2^2) := by linarith
      field_simp; /-> ⊢ r ^ 2 * (26 - r * 169) ≤ 13 * (r ^ 2 - (u x).ofLp 0 ^ 2 - r * 13 * (u x).ofLp 0 ^ 2 + (r ^ 2 - (u x).ofLp 1 ^ 2 - r * 13 * (u x).ofLp 1 ^ 2) + (r ^ 2 - (u x).ofLp 2 ^ 2 - r * 13 * (u x).ofLp 2 ^ 2)) -/ nlinarith [mul_nonneg p.le w])
    --> L : 26 * mean (fun x => 1 / s x) f - 169 * Nm f ≤ ∑ j, a j
    have:∑k,a k≤T f i := sum_le_sum fun k _=>B k
    change mean (fun x=>1/s x) f≤_
    --> ⊢ mean (fun x => 1 / s x) f ≤ (T f i + 169 * Nm f) / 26
    linarith
  --> ⊢ ∀ (x : X), 1 / ‖u x‖ ≠ 0 → ContinuousAt (fun x_1 => 1 / √(‖u x‖ ^ 2 + x_1)) 0 ∧ 1 / √(‖u x‖ ^ 2 + 0) = 1 / ‖u x‖
  · intro x z
    --> x : X;  z : 1 / ‖u x‖ ≠ 0
    exact ⟨continuousAt_const.div (by fun_prop) (by simpa using z),by simp⟩
lemma T0 (f i) : 0≤T f i := by unfold T; /-> ⊢ 0 ≤ ∑ k, ∫ (x : X), D f (ee i k) x ^ 2 -/ positivity
lemma wall (h:Sm f) (i:I) (p:∀x,f x≠0→0<x i 2) : Ok f (fun x=>1/|x i 2|) ∧ mean (fun x=>1/|x i 2|) f≤2*T f i+Nm f/8 := by
  have P:tsupport f⊆{x|0≤x i 2} := closure_minimal (fun x z=>(p x z).le) (isClosed_le (by fun_prop) (by fun_prop))
  apply fat h (fun e x=>1/(|x i 2|+e)) _ (by fun_prop) (fun x=>by positivity)
  --> ⊢ ∀ e > 0, (∀ (x : X), 0 ≤ 1 / (|(x i).ofLp 2| + e)) ∧ (Ok f fun x => 1 / (|(x i).ofLp 2| + e)) ∧ mean (fun x => 1 / (|(x i).ofLp 2| + e)) f ≤ 2 * T f i + Nm f / 8
  · intro e he
    --> e : ℝ;  he : e > 0
    have o:Ok f (fun x=>1/(|x i 2|+e)) := h.ok fun x _=>continuousAt_const.div (Continuous.continuousAt (by fun_prop)) (by positivity)
    obtain ⟨a,A,B⟩:=ric h (ee i 2) (fun x=>1/4-(x i 2+e)⁻¹) (fun x=>(x i 2+e)⁻¹^2) (fun x hx=>by
      --> x : X;  hx : x ∈ tsupport f
      --> ⊢ ContinuousAt (fun x => 1 / 4 - ((x i).ofLp 2 + e)⁻¹) x ∧ ContinuousAt (fun x => ((x i).ofLp 2 + e)⁻¹ ^ 2) x ∧ HasDerivAt (fun t => 1 / 4 - (((x + t • ee i 2) i).ofLp 2 + e)⁻¹) (((x i).ofLp 2 + e)⁻¹ ^ 2) 0
      have:0≤x i 2:=P hx
      have k:ContinuousAt (fun x:X=>(x i 2+e)⁻¹) x:=(show Continuous (fun x:X=>x i 2+e) by fun_prop).continuousAt.inv₀ (by positivity)
      refine ⟨continuousAt_const.sub k,k.pow 2,?_⟩
      --> ⊢ HasDerivAt (fun t => 1 / 4 - (((x + t • ee i 2) i).ofLp 2 + e)⁻¹) (((x i).ofLp 2 + e)⁻¹ ^ 2) 0
      exact ((((lin (x i 2) 1).add_const e).fun_inv (by simp; positivity)).const_sub (1/4) |>.congr_deriv (by simp [neg_div])).congr_of_eventuallyEq (.of_forall fun t=>by simp [ee]))
    --> a : ℝ;  A : Has f (fun x => ((x i).ofLp 2 + e)⁻¹ ^ 2 - (1 / 4 - ((x i).ofLp 2 + e)⁻¹) ^ 2) a
    --> B : a ≤ ∫ (x : X), D f (ee i 2) x ^ 2
    refine ⟨fun x=>by positivity,o,?_⟩
    --> ⊢ mean (fun x => 1 / (|(x i).ofLp 2| + e)) f ≤ 2 * T f i + Nm f / 8
    have L:=o.h.le ((A.mul 2).add (h.h (1/8))) (fun x z=>by rw [abs_of_pos (p x z)]; apply le_of_eq; /-> x : X;  z : f x ≠ 0  ⊢ 1 / ((x i).ofLp 2 + e) = 2 * (((x i).ofLp 2 + e)⁻¹ ^ 2 - (1 / 4 - ((x i).ofLp 2 + e)⁻¹) ^ 2) + 1 / 8 -/ ring)
    --> L : mean (fun x => 1 / (|(x i).ofLp 2| + e)) f ≤ 2 * a + 1 / 8 * Nm f
    have:(∫x,D f (ee i 2) x^2)≤T f i := single_le_sum (f:=fun k=>∫x,D f (ee i k) x^2) (fun _ _=>by positivity) (mem_univ 2)
    linarith
  --> ⊢ ∀ (x : X), 1 / |(x i).ofLp 2| ≠ 0 → ContinuousAt (fun x_1 => 1 / (|(x i).ofLp 2| + x_1)) 0 ∧ 1 / (|(x i).ofLp 2| + 0) = 1 / |(x i).ofLp 2|
  · intro x z
    --> x : X;  z : 1 / |(x i).ofLp 2| ≠ 0
    exact ⟨continuousAt_const.div (by fun_prop) (by simpa using z),by simp⟩
def ds (a b:Space) := ‖a- !₂[b 0,b 1,-b 2]‖
lemma nr (a:Space) : ‖a‖=√(a 0^2+a 1^2+a 2^2) := by simp [EuclideanSpace.norm_eq,Fin.sum_univ_three]
lemma dn (a b:Space) : ‖a-b‖=√((a 0-b 0)^2+(a 1-b 1)^2+(a 2-b 2)^2) := nr _
lemma de (a b) : ds a b=√((a 0-b 0)^2+(a 1-b 1)^2+(a 2+b 2)^2) := by simp [ds,nr]
lemma d0 (a b) : 0≤1/ds a b := by unfold ds; /-> ⊢ 0 ≤ 1 / ‖a - !₂[b.ofLp 0, b.ofLp 1, -b.ofLp 2]‖ -/ positivity
lemma dc (a b) : ds a b=ds b a := by rw [de,de]; congr 1; /-> ⊢ (a.ofLp 0 - b.ofLp 0) ^ 2 + (a.ofLp 1 - b.ofLp 1) ^ 2 + (a.ofLp 2 + b.ofLp 2) ^ 2 = (b.ofLp 0 - a.ofLp 0) ^ 2 + (b.ofLp 1 - a.ofLp 1) ^ 2 + (b.ofLp 2 + a.ofLp 2) ^ 2 -/ ring
lemma dz (a b:Space) : a 2+b 2≤ds a b := by rw [de]; /-> ⊢ a.ofLp 2 + b.ofLp 2 ≤ √((a.ofLp 0 - b.ofLp 0) ^ 2 + (a.ofLp 1 - b.ofLp 1) ^ 2 + (a.ofLp 2 + b.ofLp 2) ^ 2) -/ exact Real.le_sqrt_of_sq_le (le_add_of_nonneg_left (by positivity))
lemma nz (a b:Space) : |a 2-b 2|≤‖a-b‖ := PiLp.norm_apply_le (a-b) 2
lemma dd (a) : ds a a=2*|a 2| := by simp [de,Real.sqrt_sq_eq_abs,←two_mul]
def R : Fin 3→Space := ![!₂[1.533,0,15],!₂[-1.27,0,15],!₂[4.026,0,15]]
lemma Rz (n) : R n 2=15 := by fin_cases n <;> rfl
def av (F:Fin 3→ℝ) := 4*F 0+8*F 1+F 2
def aa (κ:ℝ) (y:Space) := κ*(av (fun n=>1/ds y (R n))-1/4*(1/|y 2|))-av fun n=>1/‖y-R n‖
def bb (κ:ℝ) (y z:Space) := 1/‖y-z‖-κ*(1/ds y z)
def CI := av (fun n=>av fun m=>1/ds (R n) (R m))/2
def CC (κ:ℝ) := nuclearRepulsion nuclei-κ*CI
def off (i j:I) : ℝ := if i=j then 0 else 1/2
def U (κ:ℝ) (p:I→ℝ) (x:X) := CC κ+∑i,p i*aa κ (x i)+∑i,∑j,off i j*(p i*p j*bb κ (x i) (x j))
def Cf (κ:ℝ) (f:X→ℝ) (i:I) := κ=0 ∨ ∀x,f x≠0→0<x i 2
lemma cn (h:Sm f) (i n) : Ok f (fun x=>1/‖x i-R n‖) ∧ mean (fun x=>1/‖x i-R n‖) f≤(T f i+169*Nm f)/26 :=
  coul h i _ (by fun_prop) (by intros; simp [ee]; /-> x✝ : X;  t✝ : ℝ  ⊢ x✝ i + t✝ • EuclideanSpace.single k✝ 1 - R n = x✝ i - R n + t✝ • EuclideanSpace.single k✝ 1 -/ abel)
lemma okd (h:Sm f) (i:I) (p:∀x,f x≠0→0<x i 2) (u:X→Space) (c:Continuous u) (q:∀x,f x≠0→0<u x 2) : Ok f (fun x=>1/ds (x i) (u x)) := by
  have:=h.d.continuous
  --> this : Continuous f
  refine Integrable.mono' (wall h i p).1 (Measurable.aestronglyMeasurable (by simp only [de]; fun_prop)) (.of_forall fun x=>?_)
  --> x : X  ⊢ ‖(fun x => 1 / ds (x i) (u x)) x * f x ^ 2‖ ≤ (fun x => 1 / |(x i).ofLp 2|) x * f x ^ 2
  by_cases z:f x=0
  --> z : f x = 0
  · simp [z]
  --> z : ¬f x = 0
  rw [Real.norm_of_nonneg (mul_nonneg (d0 _ _) (sq_nonneg _))]
  --> ⊢ 1 / ds (x i) (u x) * f x ^ 2 ≤ (fun x => 1 / |(x i).ofLp 2|) x * f x ^ 2
  have:=p x z
  --> this : 0 < (x i).ofLp 2
  simp only [abs_of_pos this]; gcongr; /-> ⊢ (x i).ofLp 2 ≤ ds (x i) (u x) -/ linarith [dz (x i) (u x),q x z]
lemma okm {c:ℝ} (h:c≠0→Ok f V) : Ok f (fun x=>c*V x) := by
  by_cases z:c=0
  · simp [Ok,z]
  · exact ((h z).h.mul c).1
lemma hav {V:Fin 3→X→ℝ} (h:∀n,Ok f (V n)) : Has f (fun x=>av (V · x)) (av fun n=>mean (V n) f) := (((h 0).h.mul 4).add ((h 1).h.mul 8)).add (h 2).h
lemma oks {V:I→X→ℝ} (h:∀n,Ok f (V n)) : Ok f (fun x=>∑i,V i x) := (Has.sum fun i=>(h i).h).1
lemma oka (h:Ok f V) (g:Ok f W) : Ok f (fun x=>V x+W x) := (h.h.add g.h).1
lemma okb (h:Ok f V) (g:Ok f W) : Ok f (fun x=>V x-W x) := (h.h.sub g.h).1
lemma okU (h:Sm f) (κ) (p:I→ℝ) (c:∀i,p i≠0→Cf κ f i) : Ok f (U κ p) := by
  refine oka (oka (h.k _) (oks fun i=>okm fun hi=>okb (okm fun k=>?_) (hav fun n=>(cn h i n).1).1)) (oks fun i=>oks fun j=>okm fun o=>okm fun hp=>okb ?_ (okm fun k=>?_))
  --> i : I;  hi : p i ≠ 0;  k : κ ≠ 0
  --> ⊢ Ok f fun x => (av fun n => 1 / ds (x i) (R n)) - 1 / 4 * (1 / |(x i).ofLp 2|)
  · have P:=(c i hi).resolve_left k
    --> P : ∀ (x : X), f x ≠ 0 → 0 < (x i).ofLp 2
    exact okb (hav fun n=>okd h i P (fun _=>R n) continuous_const (by simp [Rz])).1 (okm fun _=>(wall h i P).1)
  --> i j : I;  o : off i j ≠ 0;  hp : p i * p j ≠ 0  ⊢ Ok f fun x => 1 / ‖x i - x j‖
  · have:j≠i := by rintro rfl; /-> o : off j j ≠ 0;  hp : p j * p j ≠ 0  ⊢ False -/ simp [off] at o
    exact (coul h i (fun x=>x i-x j) (by fun_prop) (by intros; simp [ee,this]; abel)).1
  --> i j : I;  o : off i j ≠ 0;  hp : p i * p j ≠ 0;  k : κ ≠ 0  ⊢ Ok f fun x => 1 / ds (x i) (x j)
  · exact okd h i ((c i (left_ne_zero_of_mul hp)).resolve_left k) _ (continuous_apply j) ((c j (right_ne_zero_of_mul hp)).resolve_left k)
lemma offs (F:I→I→ℝ) : ∑i,∑j,off i j*F i j=((∑i,∑j,F i j)-∑i,F i i)/2 := by
  have:∀i j,off i j*F i j=(F i j-if i=j then F i j else 0)/2 := by intro i j; unfold off; /-> i j : I  ⊢ (if i = j then 0 else 1 / 2) * F i j = (F i j - if i = j then F i j else 0) / 2 -/ split_ifs <;> ring
  simp [this,←sum_div]
lemma off0 (i j) : 0≤off i j := by unfold off; /-> ⊢ 0 ≤ if i = j then 0 else 1 / 2 -/ positivity
lemma pot0 (x:X) : coulomb nuclei x+nuclearRepulsion nuclei=U 0 1 x := by
  let F:=fun i j:I=>if j < i then 1/‖x i-x j‖ else 0
  have a:∀i j,off i j*(1/‖x i-x j‖)=(F i j+F j i)/2 := by
    intro i j; simp only [off,F,norm_sub_rev (x j)]; /-> i j : I  ⊢ (if i = j then 0 else 1 / 2) * (1 / ‖x i - x j‖) = ((if j < i then 1 / ‖x i - x j‖ else 0) + if i < j then 1 / ‖x i - x j‖ else 0) / 2 -/ split_ifs <;> first | ring1 | (exfalso; order)
  have b:∀i,∑j∈Iio i,1/‖x i-x j‖=∑j,F i j := fun i=>by simp only [F,←sum_filter,filter_gt_eq_Iio]
  have c:∀y:Space,(nuclei.map fun n=>n.1/‖y-n.2‖).sum= -aa 0 y := fun y=>by simp [nuclei,aa,av,R]; /-> y : Space  ⊢ 4 / ‖y - !₂[1.533, 0, 15]‖ + (8 / ‖y - !₂[-1.27, 0, 15]‖ + ‖y - !₂[4.026, 0, 15]‖⁻¹) = 4 * ‖y - !₂[1.533, 0, 15]‖⁻¹ + 8 * ‖y - !₂[-1.27, 0, 15]‖⁻¹ + ‖y - !₂[4.026, 0, 15]‖⁻¹ -/ ring
  simp only [U,CC,bb,coulomb,Pi.one_apply,one_mul,zero_mul,sub_zero,a,b,c,←sum_div,sub_neg_eq_add,sum_add_distrib]
  --> ⊢ ∑ x, ∑ j, F x j + ∑ x_1, aa 0 (x x_1) + nuclearRepulsion nuclei = nuclearRepulsion nuclei + ∑ x_1, aa 0 (x x_1) + (∑ x, ∑ x_1, F x x_1 + ∑ x, ∑ x_1, F x_1 x) / 2
  linarith [sum_comm (s:=univ) (t:=univ) (f:=F)]
lemma pot1 (x:X) : U 0 1 x+1*imageEnergy nuclei x=U 1 1 x := by
  have n:nuclei=[(4,R 0),(8,R 1),(1,R 2)] := rfl
  have d:∀a b:Space,‖a- !₂[b 0,b 1,-b 2]‖=ds a b := fun _ _=>rfl
  simp only [U,offs]
  --> ⊢ CC 0 + ∑ i, 1 i * aa 0 (x i) + (∑ i, ∑ j, 1 i * 1 j * bb 0 (x i) (x j) - ∑ i, 1 i * 1 i * bb 0 (x i) (x i)) / 2 + 1 * imageEnergy nuclei x = CC 1 + ∑ i, 1 i * aa 1 (x i) + (∑ i, ∑ j, 1 i * 1 j * bb 1 (x i) (x j) - ∑ i, 1 i * 1 i * bb 1 (x i) (x i)) / 2
  simp only [CC,CI,aa,bb,av,imageEnergy,d,n,List.map_append,List.sum_append,List.map_ofFn,List.sum_ofFn,List.map_cons,List.map_nil,List.sum_cons,List.sum_nil,Function.comp_def,Pi.one_apply,dc (R _) (x _),dd (x _),div_eq_mul_inv,mul_inv,sum_add_distrib,sum_sub_distrib,←mul_sum]
  ring
def En (κ:ℝ) (f:X→ℝ) := (∑i,T f i)/2+mean (U κ 1) f
def LB (κ E:ℝ) := ∀f,Sm f→Pauli 7 f→(∀i,Cf κ f i)→E*Nm f≤En κ f
abbrev Pm := Equiv.Perm I
def sg (s:Pm) : ℝ := ((Equiv.Perm.sign s:ℤ):ℝ)
lemma sgm (s t) : sg (s*t)=sg s*sg t := by simp [sg]
lemma sg2 (s) : sg s^2=1 := by rcases Int.units_eq_one_or (Equiv.Perm.sign s) with h|h <;> simp [sg,h]
lemma sgs {i j:I} (h:i≠j) : sg (Equiv.swap i j)= -1 := by simp [sg,h]
def G : Subgroup Pm where
  carrier := {s|∀i,(s i).val<7↔i.val<7}
  one_mem' := fun _=>Iff.rfl
  mul_mem' := fun a b i=>(a _).trans (b i)
  inv_mem' := fun {s} a i=>by simpa using (a (s⁻¹ i)).symm
instance : Fintype G := Fintype.ofFinite _
lemma swG {i j:I} (h:i.val<7↔j.val<7) : Equiv.swap i j∈G := by
  intro k; rw [Equiv.swap_apply_def]; /-> k : I  ⊢ ↑(if k = i then j else if k = j then i else k) < 7 ↔ ↑k < 7 -/ split_ifs <;> simp_all
lemma pau (h:Pauli 7 f) (s:Pm) (g:s∈G) (x:X) : f (x∘s)=sg s*f x := by
  induction' n:s.support.card using Nat.strong_induction_on with m ih generalizing s x
  --> m : ℕ;  ih : ∀ m_1 < m, ∀ s ∈ G, ∀ (x : X), #(Equiv.Perm.support s) = m_1 → f (x ∘ ⇑s) = sg s * f x
  --> n : #(Equiv.Perm.support s) = m
  by_cases e:∀i,s i=i
  --> e : ∀ (i : I), s i = i
  · obtain rfl:s=1:=Equiv.ext e
    --> ⊢ f (x ∘ ⇑1) = sg 1 * f x
    simp [sg]
  --> e : ¬∀ (i : I), s i = i
  obtain ⟨i,hi⟩:=not_forall.1 e
  --> i : I;  hi : ¬s i = i
  have:=ih _ (n ▸ Equiv.Perm.card_support_swap_mul hi) _ (G.mul_mem (swG (g i).symm) g) (x∘Equiv.swap i (s i)) rfl
  --> this : f ((x ∘ ⇑(Equiv.swap i (s i))) ∘ ⇑(Equiv.swap i (s i) * s)) = sg (Equiv.swap i (s i) * s) * f (x ∘ ⇑(Equiv.swap i (s i)))
  rw [h _ _ (Ne.symm hi) (g i).symm,sgm,sgs (Ne.symm hi)] at this
  --> this : f ((x ∘ ⇑(Equiv.swap i (s i))) ∘ ⇑(Equiv.swap i (s i) * s)) = -1 * sg s * -f x
  simpa [Function.comp_def] using this
lemma pmi (s:Pm) (V:X→ℝ) : (∫x:X,V (x∘s))=(∫x,V x) ∧ (Integrable V→Integrable fun x:X=>V (x∘s)) := by
  have:=(volume_measurePreserving_piCongrLeft (fun _:I=>Space) s).symm
  --> this : MeasurePreserving (⇑(MeasurableEquiv.piCongrLeft (fun x => Space) s).symm) volume volume
  exact ⟨this.integral_comp' V,fun h=>this.integrable_comp_of_integrable h⟩
lemma Up (κ) (s:Pm) (x:X) : U κ 1 (x∘s)=U κ 1 x := by
  unfold U; congr 1
  --> ⊢ CC κ + ∑ i, 1 i * aa κ ((x ∘ ⇑s) i) = CC κ + ∑ i, 1 i * aa κ (x i)
  · congr 1; /-> ⊢ ∑ i, 1 i * aa κ ((x ∘ ⇑s) i) = ∑ i, 1 i * aa κ (x i) -/ exact Fintype.sum_equiv s _ _ fun _=>rfl
  --> ⊢ ∑ i, ∑ j, off i j * (1 i * 1 j * bb κ ((x ∘ ⇑s) i) ((x ∘ ⇑s) j)) = ∑ i, ∑ j, off i j * (1 i * 1 j * bb κ (x i) (x j))
  · exact Fintype.sum_equiv s _ _ fun i=>Fintype.sum_equiv s _ _ fun j=>by simp [off]
lemma anti {κ E} (L:LB κ E) (h:Sm f) (c:∀i,Cf κ f i) (H:Finset G) (h1:1∈H)
    (a:∀s∈H,∀x:X,f (x∘s.1)=sg s*f x) (b:∀(s:G) (x:X),x∈tsupport f→x∘s.1∈tsupport f→s∈H) : E*Nm f≤En κ f := by
  let u:=fun (s:G) (x:X)=>sg s*f (x∘s.1)
  have us:∀s,Sm (u s) := fun s=>⟨contDiff_const.mul (h.s.comp (contDiff_pi.2 fun i=>contDiff_apply ℝ _ _)),
    (h.c.comp_homeomorph (Homeomorph.piCongrLeft (Y:=fun _:I=>Space) s.1).symm).mul_left⟩
  let F:=fun x=>∑s,u s x
  have Fs:Sm F := ⟨ContDiff.sum fun s _=>(us s).s,by
    --> ⊢ HasCompactSupport F
    have:=Finset.sum_induction (s:=univ) u HasCompactSupport (fun _ _=>.add) .zero fun s _=>(us s).c
    --> this : HasCompactSupport (∑ x, u x)
    rwa [Finset.sum_fn] at this⟩
  have ue:∀s,∀t∈H,u (s*t)=u s := fun s t ht=>funext fun x=>by
    --> s t : ↥G;  ht : t ∈ H;  x : X  ⊢ u (s * t) x = u s x
    change sg (s.1*t.1)*f ((x∘s.1)∘t.1)=sg s*_
    --> ⊢ sg (↑s * ↑t) * f ((x ∘ ⇑↑s) ∘ ⇑↑t) = sg ↑s * f (x ∘ ⇑↑s)
    rw [a t ht,sgm]; /-> ⊢ sg ↑s * sg ↑t * (sg ↑t * f (x ∘ ⇑↑s)) = sg ↑s * f (x ∘ ⇑↑s) -/ linear_combination sg s*f (x∘s.1)*sg2 t
  have sq (x:X) (l:(X→ℝ)→ℝ) (z:∀s:G,x∘s.1∉tsupport f→l (u s)=0) : (∑s,l (u s))^2=H.card*∑s,l (u s)^2 := by
    rw [pow_two,sum_mul,mul_sum]; refine sum_congr rfl fun s _=>?_
    --> s : ↥G;  x✝ : s ∈ univ  ⊢ l (u s) * ∑ s, l (u s) = ↑(#H) * l (u s) ^ 2
    by_cases m:x∘s.1∈tsupport f
    --> m : x ∘ ⇑↑s ∈ tsupport f
    · rw [←Equiv.sum_comp (Equiv.mulLeft s),←sum_subset (subset_univ H) (fun t _ ht=>by exact z (s*t) fun k=>ht (b t _ m k)),sum_congr rfl (g:=fun _=>l (u s)) (fun t ht=>by exact congrArg l (ue s t ht))]
      --> ⊢ l (u s) * ∑ x ∈ H, l (u s) = ↑(#H) * l (u s) ^ 2
      simp; /-> ⊢ l (u s) * (↑(#H) * l (u s)) = ↑(#H) * l (u s) ^ 2 -/ ring
    --> m : x ∘ ⇑↑s ∉ tsupport f
    · simp [z s m]
  have du (s:G) (i k x) : D (u s) (ee i k) x=sg s*D f (ee (s.1.symm i) k) (x∘s.1) := by
    refine (Dl ((us s).d x)).unique (((Dl (h.d _)).const_mul (sg s)).congr_of_eventuallyEq (.of_forall fun t=>?_))
    --> t : ℝ
    --> ⊢ (fun t => u s (x + t • ee i k)) t = (fun y => sg ↑s * f (x ∘ ⇑↑s + y • ee ((Equiv.symm ↑s) i) k)) t
    simp only [u]; congr 2; funext j; /-> j : I  ⊢ ((x + t • ee i k) ∘ ⇑↑s) j = (x ∘ ⇑↑s + t • ee ((Equiv.symm ↑s) i) k) j -/ simp [ee,Pi.single_apply,Equiv.eq_symm_apply]
  have f2 (x) : F x^2=H.card*∑s:G,f (x∘s.1)^2 := by
    simpa only [F,u,mul_pow,sg2,one_mul] using sq x (fun g=>g x) (fun s m=>by simp [u,image_eq_zero_of_notMem_tsupport m])
  have d2 (i k x) : D F (ee i k) x^2=H.card*∑s:G,D f (ee (s.1.symm i) k) (x∘s.1)^2 := by
    rw [(Dl (Fs.d x)).unique (HasDerivAt.fun_sum fun s _=>Dl ((us s).d x)),sq x (fun g=>D g (ee i k) x) (fun s m=>by rw [du]; /-> s : ↥G;  m : x ∘ ⇑↑s ∉ tsupport f  ⊢ sg ↑s * D f (ee ((Equiv.symm ↑s) i) k) (x ∘ ⇑↑s) = 0 -/ simp [D,fderiv_of_notMem_tsupport ℝ m])]
    --> ⊢ ↑(#H) * ∑ s, D (u s) (ee i k) x ^ 2 = ↑(#H) * ∑ s, D f (ee ((Equiv.symm ↑s) i) k) (x ∘ ⇑↑s) ^ 2
    simp only [du,mul_pow,sg2,one_mul]
  have it (V:G→X→ℝ) (v:∀s,Integrable (V s)) : ∫x:X,∑s:G,V s (x∘s.1)=∑s,∫x,V s x := by
    rw [integral_finset_sum _ fun (s:G) _=>(pmi s _).2 (v s)]; /-> ⊢ ∑ i, ∫ (a : X), V i (a ∘ ⇑↑i) = ∑ s, ∫ (x : X), V s x -/ exact sum_congr rfl fun s _=>(pmi s _).1
  have me (V) (o:Ok f V) (p:∀(s:Pm) (x:X),V (x∘s)=V x) : mean V F=H.card*(Fintype.card G*mean V f) := by
    have:=it _ fun _=>o
    --> this : ∫ (x : X), ∑ s, V (x ∘ ⇑↑s) * f (x ∘ ⇑↑s) ^ 2 = ∑ s, ∫ (x : X), V x * f x ^ 2
    simp only [p,←mul_sum] at this
    --> this : ∫ (x : X), V x * ∑ i, f (x ∘ ⇑↑i) ^ 2 = ∑ s, ∫ (x : X), V x * f x ^ 2
    simp only [mean,f2,mul_left_comm (V _),integral_const_mul,this]; /-> ⊢ ↑(#H) * ∑ s, ∫ (x : X), V x * f x ^ 2 = ↑(#H) * (↑(Fintype.card ↥G) * ∫ (x : Fin 13 → Space), V x * f x ^ 2) -/ simp
  have n:=me _ (h.k 1) fun _ _=>rfl
  --> n : mean (fun x => 1) F = ↑(#H) * (↑(Fintype.card ↥G) * mean (fun x => 1) f)
  simp only [mean,one_mul] at n
  --> n : ∫ (x : Fin 13 → Space), F x ^ 2 = ↑(#H) * (↑(Fintype.card ↥G) * ∫ (x : Fin 13 → Space), f x ^ 2)
  have t (i) : T F i=H.card*∑s:G,T f (s.1.symm i) := by
    simp only [T,d2,integral_const_mul,←mul_sum]; rw [sum_comm]; congr 1
    --> ⊢ ∑ i_1, ∫ (a : X), ∑ s, D f (ee ((Equiv.symm ↑s) i) i_1) (a ∘ ⇑↑s) ^ 2 = ∑ y, ∑ x, ∫ (x_1 : X), D f (ee ((Equiv.symm ↑x) i) y) x_1 ^ 2
    exact sum_congr rfl fun k _=>it _ fun s=>h.di (ee (s.1.symm i) k)
  have l:=L F Fs (fun i j ne sp x=>by
    --> i j : Fin 13;  ne : i ≠ j;  sp : ↑i < 7 ↔ ↑j < 7;  x : Fin 13 → Space
    --> ⊢ F (x ∘ ⇑(Equiv.swap i j)) = -F x
    simp only [F,←sum_neg_distrib]
    --> ⊢ ∑ s, u s (x ∘ ⇑(Equiv.swap i j)) = ∑ x_1, -u x_1 x
    refine Fintype.sum_equiv (Equiv.mulLeft (⟨_,swG sp⟩:G)) _ _ fun s=>?_
    --> s : ↥G  ⊢ u s (x ∘ ⇑(Equiv.swap i j)) = -u ((Equiv.mulLeft ⟨Equiv.swap i j, ⋯⟩) s) x
    simp [u,sgm,sgs ne,Function.comp_def]) (fun i=>or_iff_not_imp_left.2 fun k x z=>by
    --> i : I;  k : ¬κ = 0;  x : X;  z : F x ≠ 0  ⊢ 0 < (x i).ofLp 2
    obtain ⟨s,_,q⟩:=exists_ne_zero_of_sum_ne_zero z
    --> s : ↥G;  left✝ : s ∈ univ;  q : u s x ≠ 0
    simpa using (c (s.1.symm i)).resolve_left k _ (right_ne_zero_of_mul q))
  --> l : E * Nm F ≤ En κ F
  simp only [En,Nm,n,me _ (okU h κ 1 fun i _=>c i) (Up κ),t,←mul_sum] at l
  --> l : E * (↑(#H) * (↑(Fintype.card ↥G) * ∫ (x : Fin 13 → Space), f x ^ 2)) ≤ (↑(#H) * ∑ i, ∑ s, T f ((Equiv.symm ↑s) i)) / 2 + ↑(#H) * (↑(Fintype.card ↥G) * mean (U κ 1) f)
  rw [sum_comm] at l
  --> l : … ≤ (↑(#H) * ∑ y, ∑ x, T f ((Equiv.symm ↑y) x)) / 2 + …
  simp only [Equiv.sum_comp,sum_const,card_univ,nsmul_eq_mul] at l
  --> l : … ≤ ↑(#H) * (↑(Fintype.card ↥G) * ∑ i, T f i) / 2 + …
  have:0<H.card:=card_pos.2 ⟨1,h1⟩
  have:0<Fintype.card G:=Fintype.card_pos
  apply le_of_mul_le_mul_left (a:=(H.card*Fintype.card G:ℝ)) _ (by positivity)
  --> ⊢ ↑(#H) * ↑(Fintype.card ↥G) * (E * Nm f) ≤ ↑(#H) * ↑(Fintype.card ↥G) * En κ f
  unfold En Nm; /-> ⊢ ↑(#H) * ↑(Fintype.card ↥G) * (E * ∫ (x : X), f x ^ 2) ≤ ↑(#H) * ↑(Fintype.card ↥G) * ((∑ i, T f i) / 2 + mean (U κ 1) f) -/ linarith
def ind (b:Bool) : ℝ := if b then 1 else 0
lemma aff (l:I→ℝ) (p:∀i,l i≠0) (a:X) : ∃(A:X≃ₜX) (c:ℝ),0<c ∧ (∀x i,A x i=l i•x i+a i) ∧ ∀V:X→ℝ,(∫x,V (A x))=c*(∫x,V x) ∧ (Integrable V→Integrable fun x=>V (A x)) := by
  let B:X≃L[ℝ]X := (LinearEquiv.piCongrRight fun i=>LinearEquiv.smulOfNeZero ℝ Space (l i) (p i)).toContinuousLinearEquiv
  have e:=Measure.isAddLeftInvariant_eq_smul (volume.map B) (volume:Measure X)
  --> e : Measure.map (⇑B) volume = (Measure.map (⇑B) volume).addHaarScalarFactor volume • volume
  have q:=Measure.addHaarScalarFactor_pos_of_isAddHaarMeasure (volume.map B) (volume:Measure X)
  --> q : 0 < (Measure.map (⇑B) volume).addHaarScalarFactor volume
  generalize Measure.addHaarScalarFactor (volume.map B) (volume:Measure X)=c at e q
  --> c : NNReal;  e : Measure.map (⇑B) volume = c • volume;  q : 0 < c
  have m:MeasurableEmbedding B:=B.toHomeomorph.measurableEmbedding
  refine ⟨B.toHomeomorph.trans (Homeomorph.addRight a),c,q,fun _ _=>rfl,fun V=>⟨?_,fun h=>?_⟩⟩
  --> V : X → ℝ  ⊢ ∫ (x : X), V ((B.toHomeomorph.trans (Homeomorph.addRight a)) x) = ↑c * ∫ (x : X), V x
  · refine (m.integral_map (fun x=>V (x+a))).symm.trans ?_
    --> ⊢ ∫ (y : X), V (y + a) ∂Measure.map (⇑B) volume = ↑c * ∫ (x : X), V x
    rw [e,integral_smul_nnreal_measure,integral_add_right_eq_self]; /-> ⊢ c • ∫ (x : X), V x ∂volume = ↑c * ∫ (x : X), V x -/ rfl
  --> V : X → ℝ;  h : Integrable V volume
  --> ⊢ Integrable (fun x => V ((B.toHomeomorph.trans (Homeomorph.addRight a)) x)) volume
  · refine (m.integrable_map_iff (g:=fun x=>V (x+a))).1 ?_
    --> ⊢ Integrable (fun x => V (x + a)) (Measure.map (⇑B) volume)
    rw [e]; /-> ⊢ Integrable (fun x => V (x + a)) (c • volume) -/ exact (h.comp_add_right a).smul_measure_nnreal
lemma del {κ E} (K:κ=0∨κ=1) (L:LB κ E) (h:Sm f) (S:I→Bool) (c:∀i,S i→Cf κ f i)
    (a:∀s:G,(∀i,¬S i→s.1 i=i)→∀x:X,f (x∘s.1)=sg s*f x) :
    E*Nm f≤(∑i,ind (S i)*T f i)/2+mean (U κ fun i=>ind (S i)) f := by
  obtain ⟨M,M1,hM⟩:=h.c.isBounded.subset_closedBall_lt 1 0
  --> M : ℝ;  M1 : 1 < M;  hM : tsupport f ⊆ Metric.closedBall 0 M
  let n:I→ℕ:=fun i=>if S i then 0 else i.val+1
  have ns (i j) (o:¬S i) (e:i≠j) : (n i:ℝ)+1≤n j ∨ (n j:ℝ)+1≤n i := by
    norm_cast; have:=Fin.val_ne_of_ne e; /-> this : ↑i ≠ ↑j  ⊢ n i + 1 ≤ n j ∨ n j + 1 ≤ n i -/ cases q:S j <;> simp [n,o,q] <;> omega
  let Q:=fun t:ℝ=>(∑i,(ind (S i)+(1-ind (S i))*t^2)*T f i)/2+(mean (U κ fun i=>ind (S i)) f+247*t*Nm f)
  suffices k:∀t∈Set.Ioo (0:ℝ) 1,E*Nm f≤Q t by
    --> k : ∀ t ∈ Set.Ioo 0 1, E * Nm f ≤ Q t
    have C:Continuous Q:=by fun_prop
    simpa [Q] using ge_of_tendsto (C.continuousWithinAt (s:=Set.Ioi 0) (x:=0)) (mem_of_superset (Ioo_mem_nhdsGT one_pos) k)
  rintro t ⟨t0,t1⟩
  --> t : ℝ;  t0 : 0 < t;  t1 : t < 1
  obtain ⟨A,C,C0,Ae,Ai⟩:=aff (fun i=>if S i then 1 else t) (fun i=>by positivity) (fun i=>!₂[0,0,-(3*M*n i)])
  --> A : X ≃ₜ X;  C : ℝ;  C0 : 0 < C
  --> Ae : ∀ (x : X) (i : I), A x i = (if S i = true then 1 else t) • x i + !₂[0, 0, -(3 * M * ↑(n i))]
  --> Ai : ∀ (V : X → ℝ), ∫ (x : X), V (A x) = C * ∫ (x : X), V x ∧ (Integrable V volume → Integrable (fun x => V (A x)) volume)
  let g:=fun x=>f (A x)
  have gs:Sm g:=⟨h.s.comp (contDiff_pi.2 fun i=>by simp only [Ae]; fun_prop),h.c.comp_homeomorph A⟩
  have As (x i) (s:S i) : A x i=x i := by ext k; /-> k : Fin 3  ⊢ (A x i).ofLp k = (x i).ofLp k -/ fin_cases k <;> simp [Ae,n,s]
  have bd (x) (m:x∈tsupport g) (i) : |t*x i 2-3*M*n i|≤M := by
    have m':A x∈tsupport f:=A.continuous.closure_preimage_subset (Function.support f) m
    have b:|A x i 2|≤M:=(PiLp.norm_apply_le (A x i) 2).trans ((norm_le_pi_norm _ i).trans (by simpa using hM m'))
    by_cases s:S i
    --> s : S i = true
    · rw [As x i s] at b; simp [n,s,abs_of_pos t0]; /-> b : |(x i).ofLp 2| ≤ M  ⊢ t * |(x i).ofLp 2| ≤ M -/ nlinarith
    --> s : ¬S i = true
    · simpa [Ae,s,sub_eq_add_neg] using b
  have far (x) (z:g x≠0) (i) (s:¬S i) : 2≤t*x i 2 := by
    have:(1:ℝ)≤n i:=by simp [n,s]
    nlinarith [(abs_le.1 (bd x (subset_tsupport _ z) i)).1]
  have sep (x) (z:g x≠0) (i j) (s:¬S i) (e:i≠j) : 1/‖x i-x j‖≤t := by
    have u:=abs_le.1 (bd x (subset_tsupport _ z) i)
    --> u : -M ≤ t * (x i).ofLp 2 - 3 * M * ↑(n i) ∧ t * (x i).ofLp 2 - 3 * M * ↑(n i) ≤ M
    have v:=abs_le.1 (bd x (subset_tsupport _ z) j)
    --> v : -M ≤ t * (x j).ofLp 2 - 3 * M * ↑(n j) ∧ t * (x j).ofLp 2 - 3 * M * ↑(n j) ≤ M
    have w:=abs_le.1 (nz (x i) (x j))
    --> w : -‖x i - x j‖ ≤ (x i).ofLp 2 - (x j).ofLp 2 ∧ (x i).ofLp 2 - (x j).ofLp 2 ≤ ‖x i - x j‖
    apply div_le_of_le_mul₀ (norm_nonneg _) t0.le
    --> ⊢ 1 ≤ t * ‖x i - x j‖
    rcases ns i j s e with q|q <;> nlinarith [u.1,u.2,v.1,v.2,w.1,w.2]
  have gc (i) : Cf κ g i := or_iff_not_imp_left.2 fun k x z=>by
    --> i : I;  k : ¬κ = 0;  x : X;  z : g x ≠ 0  ⊢ 0 < (x i).ofLp 2
    by_cases s:S i
    --> s : S i = true
    · rw [←As x i s]; /-> ⊢ 0 < (A x i).ofLp 2 -/ exact (c i s).resolve_left k _ z
    --> s : ¬S i = true
    · nlinarith [far x z i s]
  have l:=anti L gs gc (univ.filter fun s:G=>∀i,¬S i→s.1 i=i) (by simp) (fun s m x=>by
    --> s : ↥G;  m : s ∈ {s | ∀ (i : I), ¬S i = true → ↑s i = i};  x : X  ⊢ g (x ∘ ⇑↑s) = sg ↑s * g x
    have m:=(mem_filter.1 m).2
    --> m : ∀ (i : I), ¬S i = true → ↑s i = i
    refine Eq.trans (congrArg f (funext fun i=>?_)) (a s m (A x))
    --> i : I  ⊢ A (x ∘ ⇑↑s) i = (A x ∘ ⇑↑s) i
    by_cases e:s.1 i=i
    --> e : ↑s i = i
    · simp [Ae,e]
    --> e : ¬↑s i = i
    · exact (As _ i (by_contra fun k=>e (m i k))).trans (As x (s.1 i) (by_contra fun k=>e (s.1.injective (m _ k)))).symm) (fun s x p q=>by
    --> s : ↥G;  x : X;  p : x ∈ tsupport g;  q : x ∘ ⇑↑s ∈ tsupport g
    --> ⊢ s ∈ {s | ∀ (i : I), ¬S i = true → ↑s i = i}
    refine mem_filter.2 ⟨mem_univ _,fun i o=>by_contra fun e=>?_⟩
    --> i : I;  o : ¬S i = true;  e : ¬↑s i = i  ⊢ False
    have u:=abs_le.1 (bd _ p (s.1 i))
    --> u : -M ≤ t * (x (↑s i)).ofLp 2 - 3 * M * ↑(n (↑s i)) ∧ t * (x (↑s i)).ofLp 2 - 3 * M * ↑(n (↑s i)) ≤ M
    have v:=abs_le.1 (bd _ q i)
    --> v : -M ≤ t * ((x ∘ ⇑↑s) i).ofLp 2 - 3 * M * ↑(n i) ∧ t * ((x ∘ ⇑↑s) i).ofLp 2 - 3 * M * ↑(n i) ≤ M
    simp only [Function.comp] at v
    --> v : -M ≤ t * (x (↑s i)).ofLp 2 - 3 * M * ↑(n i) ∧ t * (x (↑s i)).ofLp 2 - 3 * M * ↑(n i) ≤ M
    rcases ns i _ o (Ne.symm e) with q|q <;> nlinarith [u.1,u.2,v.1,v.2])
  --> l : E * Nm g ≤ En κ g
  have o:=(okU h κ (fun i=>ind (S i)) fun i z=>c i (by simpa [ind] using z)).h.add (h.h (247*t))
  --> o : Has f (fun x => U κ (fun i => ind (S i)) x + 247 * t) (mean (U κ fun i => ind (S i)) f + 247 * t * Nm f)
  have o':Has g (fun x=>U κ (fun i=>ind (S i)) (A x)+247*t) _ := ⟨(Ai _).2 o.1,(Ai (fun x=>(U κ (fun i=>ind (S i)) x+247*t)*f x^2)).1.trans (congrArg (C*·) o.2)⟩
  --> o' : Has g (fun x => U κ (fun i => ind (S i)) (A x) + 247 * t) (C * (mean (U κ fun i => ind (S i)) f + 247 * t * Nm f))
  have v:=(okU gs κ 1 fun i _=>gc i).h.le o' (fun x z=>by
    --> x : X;  z : g x ≠ 0  ⊢ U κ 1 x ≤ U κ (fun i => ind (S i)) (A x) + 247 * t
    have p (i) : aa κ (x i)≤ ind (S i)*aa κ (A x i)+13*t := by
      by_cases s:S i
      --> s : S i = true
      · simp [ind,s,As,t0.le]
      --> s : ¬S i = true
      have F:=far x z i s
      --> F : 2 ≤ t * (x i).ofLp 2
      have b (m) : 1/ds (x i) (R m)≤t := div_le_of_le_mul₀ (norm_nonneg _) t0.le (by have:=dz (x i) (R m); rw [Rz] at this; /-> m : Fin 3;  this : (x i).ofLp 2 + 15 ≤ ds (x i) (R m)  ⊢ 1 ≤ t * ds (x i) (R m) -/ nlinarith)
      have:0≤av fun n=>1/‖x i-R n‖:=by unfold av; /-> ⊢ 0 ≤ 4 * (fun n => 1 / ‖x i - R n‖) 0 + 8 * (fun n => 1 / ‖x i - R n‖) 1 + (fun n => 1 / ‖x i - R n‖) 2 -/ positivity
      have:0≤1/|x i 2|:=by positivity
      simp only [ind,if_neg s,zero_mul,aa]; unfold av at *
      --> this✝ : 0 ≤ 4 * (fun n => 1 / ‖x i - R n‖) 0 + 8 * (fun n => 1 / ‖x i - R n‖) 1 + (fun n => 1 / ‖x i - R n‖) 2
      --> ⊢ κ * (4 * (fun n => 1 / ds (x i) (R n)) 0 + 8 * (fun n => 1 / ds (x i) (R n)) 1 + (fun n => 1 / ds (x i) (R n)) 2 - 1 / 4 * (1 / |(x i).ofLp 2|)) - (4 * (fun n => 1 / ‖x i - R n‖) 0 + 8 * (fun n => 1 / ‖x i - R n‖) 1 + (fun n => 1 / ‖x i - R n‖) 2) ≤ 0 + 13 * t
      rcases K with rfl|rfl <;> linarith [b 0,b 1,b 2]
    have q (i j) : off i j*bb κ (x i) (x j)≤off i j*(ind (S i)*ind (S j)*bb κ (A x i) (A x j))+off i j*t := by
      by_cases e:i=j
      --> e : i = j
      · simp [off,e]
      --> e : ¬i = j
      rw [←mul_add]; apply mul_le_mul_of_nonneg_left _ (off0 _ _)
      --> ⊢ bb κ (x i) (x j) ≤ ind (S i) * ind (S j) * bb κ (A x i) (A x j) + t
      have b:bb κ (x i) (x j)≤1/‖x i-x j‖:=sub_le_self _ (mul_nonneg (by rcases K with k|k <;> simp [k]) (d0 _ _))
      by_cases s:S i
      --> s : S i = true
      · by_cases r:S j
        --> r : S j = true
        · simp [ind,s,r,As,t0.le]
        --> r : ¬S j = true
        · rw [norm_sub_rev] at b; /-> b : bb κ (x i) (x j) ≤ 1 / ‖x j - x i‖ -/ simpa [ind,r] using b.trans (sep x z j i r (Ne.symm e))
      --> s : ¬S i = true
      · simpa [ind,s] using b.trans (sep x z i j s e)
    have P:=sum_le_sum (s:=univ) fun i _=>p i
    --> P : ∑ i, aa κ (x i) ≤ ∑ i, (ind (S i) * aa κ (A x i) + 13 * t)
    have Q:=sum_le_sum (s:=univ) fun i _=>sum_le_sum (s:=univ) fun j _=>q i j
    --> Q : ∑ i, ∑ i_1, off i i_1 * bb κ (x i) (x i_1) ≤ ∑ i, ∑ i_1, (off i i_1 * (ind (S i) * ind (S i_1) * bb κ (A x i) (A x i_1)) + off i i_1 * t)
    simp only [sum_add_distrib,offs (fun _ _=>t),sum_const,card_univ,Fintype.card_fin,nsmul_eq_mul,Nat.cast_ofNat] at P Q
    --> P : ∑ i, aa κ (x i) ≤ ∑ x_1, ind (S x_1) * aa κ (A x x_1) + 13 * (13 * t)
    --> Q : … ≤ ∑ x_1, ∑ x_2, off x_1 x_2 * (ind (S x_1) * ind (S x_2) * bb κ (A x x_1) (A x x_2)) + (13 * (13 * t) - 13 * t) / 2
    simp only [U,Pi.one_apply,one_mul]; /-> ⊢ CC κ + ∑ x_1, aa κ (x x_1) + ∑ x_1, ∑ x_2, off x_1 x_2 * bb κ (x x_1) (x x_2) ≤ CC κ + ∑ x_1, ind (S x_1) * aa κ (A x x_1) + ∑ x_1, ∑ x_2, off x_1 x_2 * (ind (S x_1) * ind (S x_2) * bb κ (A x x_1) (A x x_2)) + 247 * t -/ linarith)
  --> v : mean (U κ 1) g ≤ C * (mean (U κ fun i => ind (S i)) f + 247 * t * Nm f)
  have tt (i) : T g i=C*((ind (S i)+(1-ind (S i))*t^2)*T f i) := by
    have d (k x) : D g (ee i k) x=D f ((if S i then 1 else t)•ee i k) (A x) := by
      refine (Dl (gs.d x)).unique ((Dl (h.d _)).congr_of_eventuallyEq (.of_forall fun r=>congrArg f (funext fun j=>?_)))
      --> r : ℝ;  j : I  ⊢ A (x + r • ee i k) j = (A x + r • (if S i = true then 1 else t) • ee i k) j
      simp only [Ae,Pi.add_apply,Pi.smul_apply]
      --> ⊢ (if S j = true then 1 else t) • (x j + r • ee i k j) + !₂[0, 0, -(3 * M * ↑(n j))] = (if S j = true then 1 else t) • x j + !₂[0, 0, -(3 * M * ↑(n j))] + r • (if S i = true then 1 else t) • ee i k j
      by_cases e:j=i
      --> e : j = i
      · subst e; /-> ⊢ (if S j = true then 1 else t) • (x j + r • ee j k j) + !₂[0, 0, -(3 * M * ↑(n j))] = … + r • (if S j = true then 1 else t) • ee j k j -/ module
      --> e : ¬j = i
      · simp [ee,e]
    simp only [T,mul_sum,d]; refine sum_congr rfl fun k _=>?_
    --> k : Fin 3;  x✝ : k ∈ univ
    --> ⊢ ∫ (x : X), D f ((if S i = true then 1 else t) • ee i k) (A x) ^ 2 = C * (… * ∫ (x : X), D f (ee i k) x ^ 2)
    rw [(Ai (fun x=>D f _ x^2)).1]
    --> ⊢ C * ∫ (x : X), D f … x ^ 2 = …
    cases S i <;> simp [ind,D,mul_pow,integral_const_mul]
  have N:Nm g=C*Nm f:=(Ai (fun x=>f x^2)).1
  simp only [En,tt,N,←mul_sum] at l
  --> l : E * (C * Nm f) ≤ (C * ∑ i, (ind (S i) + (1 - ind (S i)) * t ^ 2) * T f i) / 2 + mean (U κ 1) g
  apply le_of_mul_le_mul_left _ C0
  --> ⊢ C * (E * Nm f) ≤ C * Q t
  simp only [Q]; /-> ⊢ C * (E * Nm f) ≤ C * ((∑ i, (ind (S i) + (1 - ind (S i)) * t ^ 2) * T f i) / 2 + (mean (U κ fun i => ind (S i)) f + 247 * t * Nm f)) -/ linarith
def cs (b:Bool) (t:ℝ) := if b then Real.sin t else Real.cos t
lemma sp (F:I→Bool→ℝ) : ∑S:I→Bool,∏i,F i (S i)=∏i,(F i true+F i false) := by
  rw [←Fintype.prod_sum]; /-> ⊢ ∏ i, ∑ j, F i j = ∏ i, (F i true + F i false) -/ simp
lemma mg (t:I→ℝ) (J:Finset I) : ∑S:I→Bool,(∏i,cs (S i) (t i))^2*∏i∈J,ind (S i)=∏i∈J,Real.sin (t i)^2 := by
  have:=sp fun i b=>cs b (t i)^2*if i∈J then ind b else 1
  --> this : (∑ S, ∏ i, cs (S i) (t i) ^ 2 * if i ∈ J then ind (S i) else 1) = ∏ i, ((cs true (t i) ^ 2 * if i ∈ J then ind true else 1) + cs false (t i) ^ 2 * if i ∈ J then ind false else 1)
  simp only [prod_mul_distrib,Fintype.prod_ite_mem,prod_pow] at this
  --> this : ∑ x, (∏ x_1, cs (x x_1) (t x_1)) ^ 2 * ∏ i ∈ J, ind (x i) = …
  rw [this,←Fintype.prod_ite_mem J]; refine prod_congr rfl fun i _=>?_
  --> i : I;  x✝ : i ∈ univ
  --> ⊢ ((cs true (t i) ^ 2 * if i ∈ J then ind true else 1) + cs false (t i) ^ 2 * if i ∈ J then ind false else 1) = if i ∈ J then Real.sin (t i) ^ 2 else 1
  split_ifs <;> simp [cs,ind]
lemma mg1 (t:I→ℝ) (i) (F:Bool→ℝ) : ∑S:I→Bool,(F (S i)*∏j∈univ.erase i,cs (S j) (t j))^2=F true^2+F false^2 := by
  have:=sp fun j b=>(if j=i then F b else cs b (t j))^2
  --> this : ∑ S, ∏ i_1, (if i_1 = i then F (S i_1) else cs (S i_1) (t i_1)) ^ 2 = ∏ i_1, ((if i_1 = i then F true else cs true (t i_1)) ^ 2 + (if i_1 = i then F false else cs false (t i_1)) ^ 2)
  refine Eq.trans (sum_congr rfl fun S _=>?_) (this.trans ?_)
  --> S : I → Bool;  x✝ : S ∈ univ  ⊢ … = ∏ i_1, (if i_1 = i then F (S i_1) else cs (S i_1) (t i_1)) ^ 2
  · rw [prod_pow,←mul_prod_erase univ _ (mem_univ i),if_pos rfl]; congr 2
    --> ⊢ ∏ j ∈ univ.erase i, cs (S j) (t j) = ∏ x ∈ univ.erase i, if x = i then F (S x) else cs (S x) (t x)
    exact prod_congr rfl fun j m=>(if_neg (ne_of_mem_erase m)).symm
  --> ⊢ ∏ i_1, ((if i_1 = i then F true else cs true (t i_1)) ^ 2 + (if i_1 = i then F false else cs false (t i_1)) ^ 2) = F true ^ 2 + F false ^ 2
  · rw [Fintype.prod_eq_single i (fun j e=>by simp [e,cs])]; /-> ⊢ (if i = i then F true else cs true (t i)) ^ 2 + (if i = i then F false else cs false (t i)) ^ 2 = F true ^ 2 + F false ^ 2 -/ simp
def wl (κ:ℝ) (y:Space) := κ*(1/4*(1/|y 2|)-1/32)
def Y (κ μ:ℝ) (p:I→ℝ) (x:X) := U κ p x-∑i,(1-p i)*wl μ (x i)
lemma avg {J} [Fintype J] (w:J→ℝ) (s:J→I→ℝ) (p:I→ℝ) (h:∀K:Finset I,∑j,w j*∏i∈K,s j i=∏i∈K,p i) (κ μ x) : ∑j,w j*Y κ μ (s j) x=Y κ μ p x := by
  have a:∑j,w j=1:=by simpa using h ∅
  have b (i):∑j,w j*s j i=p i:=by simpa using h {i}
  have k (F:J→I→ℝ) (g:I→ℝ) (e:∀i,∑j,w j*F j i=g i) : ∑j,w j*∑i,F j i=∑i,g i := by
    simp only [mul_sum]; rw [sum_comm]; /-> ⊢ ∑ y, ∑ x, w x * F x y = ∑ i, g i -/ simp only [e]
  simp only [Y,U,mul_add,mul_sub,sum_add_distrib,sum_sub_distrib]
  --> ⊢ ∑ x, w x * CC κ + ∑ x_1, w x_1 * ∑ i, s x_1 i * aa κ (x i) + ∑ x_1, w x_1 * ∑ i, ∑ j, off i j * (s x_1 i * s x_1 j * bb κ (x i) (x j)) - ∑ x_1, w x_1 * ∑ i, (1 - s x_1 i) * wl μ (x i) = CC κ + ∑ i, p i * aa κ (x i) + ∑ i, ∑ j, off i j * (p i * p j * bb κ (x i) (x j)) - ∑ i, (1 - p i) * wl μ (x i)
  refine congrArg₂ _ (congrArg₂ _ (congrArg₂ _ ?_ (k _ _ fun i=>?_)) (k _ _ fun i=>k _ _ fun l=>?_)) (k _ _ fun i=>?_)
  --> ⊢ ∑ x, w x * CC κ = CC κ
  · simp [←sum_mul,a]
  --> i : I  ⊢ ∑ j, w j * (s j i * aa κ (x i)) = p i * aa κ (x i)
  · simp only [←mul_assoc,←sum_mul,b]
  --> i l : I
  --> ⊢ ∑ j, w j * (off i l * (s j i * s j l * bb κ (x i) (x l))) = off i l * (p i * p l * bb κ (x i) (x l))
  · by_cases e:i=l
    --> e : i = l
    · simp [off,e]
    --> e : ¬i = l
    have:=h {i,l}
    --> this : ∑ j, w j * ∏ i ∈ {i, l}, s j i = ∏ i ∈ {i, l}, p i
    simp only [prod_pair e] at this
    --> this : ∑ x, w x * (s x i * s x l) = p i * p l
    rw [←this,sum_mul,mul_sum]; /-> ⊢ … = ∑ i_1, off i l * (w i_1 * (s i_1 i * s i_1 l) * bb κ (x i) (x l)) -/ exact sum_congr rfl fun _ _=>by ring
  --> i : I  ⊢ ∑ j, w j * ((1 - s j i) * wl μ (x i)) = (1 - p i) * wl μ (x i)
  · simp only [←mul_assoc,←sum_mul,mul_sub,mul_one,sum_sub_distrib,a,b]
lemma aen : ∀ᵐ x:X,∀i j,i≠j→x i≠x j := by
  simp only [eventually_all]; intro i j e
  have:=Measure.addHaar_submodule (volume:Measure X) (LinearMap.eqLocus (LinearMap.proj i:X→ₗ[ℝ]Space) (LinearMap.proj j)) (fun h=>by
    have:=Submodule.eq_top_iff'.1 h (ee i 0)
    simp [ee,e.symm] at this)
  exact measure_eq_zero_iff_ae_notMem.1 this
lemma cmpr {κ μ E B:ℝ} (K:κ=0∨κ=1) (M:μ=0∨μ=1) (θ:ℝ→ℝ) (ts:ContDiff ℝ (⊤:ℕ∞) θ) (t0:∀z≤0,θ z=0)
    (P:∀x:X,(∀i j,i≠j→x i≠x j)→(μ≠0→∀i,0<x i 2)→Y κ μ (fun i=>Real.sin (θ (x i 2))^2) x+1/2*∑i,deriv θ (x i 2)^2≤U μ 1 x+B) (L:LB κ E) : LB μ (E-B) := by
  intro f h pa c
  --> f : X → ℝ;  h : Sm f;  pa : Pauli 7 f;  c : ∀ (i : I), Cf μ f i  ⊢ (E - B) * Nm f ≤ En μ f
  let g:=fun (S:I→Bool) (x:X)=>(∏i,cs (S i) (θ (x i 2)))*f x
  have gs (S) : Sm (g S) := ⟨(contDiff_prod fun i _=>by unfold cs; split_ifs <;> fun_prop).mul h.s,h.c.mul_left⟩
  have one (S:I→Bool) : ∃a,Has (g S) (Y κ μ fun i=>ind (S i)) a ∧ E*Nm (g S)≤(∑i,T (g S) i)/2+a := by
    have cf (i) (s:S i) : Cf κ (g S) i := .inr fun x z=>not_le.1 fun l=>left_ne_zero_of_mul z (prod_eq_zero (mem_univ i) (by simp [cs,s,t0 _ l]))
    have d:=del K L (gs S) S cf (fun s m x=>by
      --> s : ↥G;  m : ∀ (i : I), ¬S i = true → ↑s i = i;  x : X  ⊢ g S (x ∘ ⇑↑s) = sg ↑s * g S x
      have e (i) : S (s.1 i)=S i := by
        by_cases e:s.1 i=i
        --> e : ↑s i = i
        · rw [e]
        --> e : ¬↑s i = i
        · rw [show S i=true from by_contra fun k=>e (m i k)]; /-> ⊢ S (↑s i) = true -/ exact by_contra fun k=>e (s.1.injective (m _ k))
      have:=Equiv.prod_comp s.1 fun i=>cs (S i) (θ (x i 2))
      --> this : ∏ i, cs (S (↑s i)) (θ ((x (↑s i)).ofLp 2)) = ∏ i, cs (S i) (θ ((x i).ofLp 2))
      simp only [e] at this
      --> this : ∏ x_1, cs (S x_1) (θ ((x (↑s x_1)).ofLp 2)) = ∏ x_1, cs (S x_1) (θ ((x x_1).ofLp 2))
      simp only [g,pau pa s.1 s.2,Function.comp_apply,this]; /-> ⊢ (∏ x_1, cs (S x_1) (θ ((x x_1).ofLp 2))) * (sg ↑s * f x) = sg ↑s * ((∏ x_1, cs (S x_1) (θ ((x x_1).ofLp 2))) * f x) -/ ring)
    --> d : E * Nm (g S) ≤ (∑ i, ind (S i) * T (g S) i) / 2 + mean (U κ fun i => ind (S i)) (g S)
    have w (i) : ∃a,Has (g S) (fun x=>wl μ (x i)) a ∧ a≤T (g S) i/2 := by
      rcases M with rfl|rfl
      --> P : ∀ (x : X), (∀ (i j : I), i ≠ j → x i ≠ x j) → (0 ≠ 0 → ∀ (i : I), 0 < (x i).ofLp 2) → Y κ 0 … x + … ≤ U 0 1 x + B
      --> c : ∀ (i : I), Cf 0 f i  ⊢ ∃ a, Has (g S) (fun x => wl 0 (x i)) a ∧ a ≤ T (g S) i / 2
      · exact ⟨0,by simpa [wl] using (gs S).h 0,by linarith [T0 (g S) i]⟩
      --> P : ∀ (x : X), (∀ (i j : I), i ≠ j → x i ≠ x j) → (1 ≠ 0 → ∀ (i : I), 0 < (x i).ofLp 2) → Y κ 1 … x + … ≤ U 1 1 x + B
      --> c : ∀ (i : I), Cf 1 f i  ⊢ ∃ a, Has (g S) (fun x => wl 1 (x i)) a ∧ a ≤ T (g S) i / 2
      have:=wall (gs S) i fun x z=>(c i).resolve_left one_ne_zero x (right_ne_zero_of_mul z)
      --> this : (Ok (g S) fun x => 1 / |(x i).ofLp 2|) ∧ mean (fun x => 1 / |(x i).ofLp 2|) (g S) ≤ 2 * T (g S) i + Nm (g S) / 8
      exact ⟨_,((this.1.h.mul (1/4)).sub ((gs S).h (1/32))).mul 1,by linarith [this.2]⟩
    choose a A b using w
    --> a : I → ℝ;  A : ∀ (i : I), Has (g S) (fun x => wl μ (x i)) (a i);  b : ∀ (i : I), a i ≤ T (g S) i / 2
    refine ⟨_,(okU (gs S) κ _ fun i z=>cf i (by simpa [ind] using z)).h.sub (Has.sum fun i=>(A i).mul (1-ind (S i))),?_⟩
    --> ⊢ E * Nm (g S) ≤ (∑ i, T (g S) i) / 2 + (mean (U κ fun i => ind (S i)) (g S) - ∑ j, (1 - ind (S j)) * a j)
    have:∑i,(ind (S i)*T (g S) i/2+(1-ind (S i))*a i)≤∑i,T (g S) i/2:=sum_le_sum fun i _=>by cases S i <;> simp [ind,b]
    simp only [sum_add_distrib,←sum_div] at this; /-> this : (∑ i, ind (S i) * T (g S) i) / 2 + ∑ x, (1 - ind (S x)) * a x ≤ (∑ i, T (g S) i) / 2 -/ linarith
  choose a A b using one
  --> a : (I → Bool) → ℝ;  A : ∀ (S : I → Bool), Has (g S) (Y κ μ fun i => ind (S i)) (a S)
  --> b : ∀ (S : I → Bool), E * Nm (g S) ≤ (∑ i, T (g S) i) / 2 + a S
  have tot (V:(I→Bool)→X→ℝ) (W:X→ℝ) (a:(I→Bool)→ℝ) (A:∀S,Has (g S) (V S) (a S)) (e:∀x:X,∑S:I→Bool,(∏i,cs (S i) (θ (x i 2)))^2*V S x=W x) : Has f W (∑S,a S) := by
    have this (x):W x*f x^2=∑S,V S x*g S x^2:=by rw [←e,sum_mul]; /-> ⊢ ∑ i, (∏ i_1, cs (i i_1) (θ ((x i_1).ofLp 2))) ^ 2 * V i x * f x ^ 2 = ∑ S, V S x * g S x ^ 2 -/ exact sum_congr rfl fun _ _=>by simp only [g]; /-> x✝¹ : I → Bool;  x✝ : x✝¹ ∈ univ  ⊢ (∏ x_1, cs (x✝¹ x_1) (θ ((x x_1).ofLp 2))) ^ 2 * V x✝¹ x * f x ^ 2 = V x✝¹ x * ((∏ x_1, cs (x✝¹ x_1) (θ ((x x_1).ofLp 2))) * f x) ^ 2 -/ ring
    simp only [Has,Ok,mean,this]
    --> ⊢ Integrable (fun x => ∑ S, V S x * g S x ^ 2) volume ∧ ∫ (x : Fin 13 → Space), ∑ S, V S x * g S x ^ 2 = ∑ S, a S
    exact ⟨integrable_finset_sum _ fun j _=>(A j).1,(integral_finset_sum _ fun j _=>(A j).1).trans (sum_congr rfl fun j _=>(A j).2)⟩
  have y:=tot _ _ _ A fun x=>avg _ _ _ (mg fun i=>θ (x i 2)) κ μ x
  --> y : Has f (fun x => Y κ μ (fun i => Real.sin (θ ((x i).ofLp 2)) ^ 2) x) (∑ S, a S)
  have n:=(tot _ (fun _=>1) _ (fun S=>(gs S).h 1) fun x=>by simpa only [Finset.prod_empty] using mg (fun i=>θ (x i 2)) ∅).2
  --> n : mean (fun x => 1) f = ∑ S, 1 * Nm (g S)
  simp only [(h.h 1).2,one_mul] at n
  --> n : Nm f = ∑ x, Nm (g x)
  have tc:=ts.continuous_deriv (by simp)
  --> tc : Continuous (deriv θ)
  have o (i:I) : Ok f (fun x=>deriv θ (x i 2)^2):=h.ok fun _ _=>Continuous.continuousAt (by fun_prop)
  have dk (i k x) : ∑S,D (g S) (ee i k) x^2=D f (ee i k) x^2+(ee i k i 2)^2*(deriv θ (x i 2)^2*f x^2) := by
    let d:=deriv θ (x i 2)*ee i k i 2
    have q:HasDerivAt (fun t:ℝ=>θ (x i 2+t*ee i k i 2)) d 0 := (ts.differentiable (by simp) (x i 2)).hasDerivAt.comp_of_eq 0 (lin _ _) (by simp)
    let F:=fun b:Bool=>(if b then Real.cos (θ (x i 2)) else -Real.sin (θ (x i 2)))*d*f x+cs b (θ (x i 2))*D f (ee i k) x
    have r (b) : HasDerivAt (fun t:ℝ=>cs b (θ (x i 2+t*ee i k i 2))*f (x+t•ee i k)) (F b) 0 := by
      cases b
      --> b : ∀ (S : I → Bool), E * Nm (g S) ≤ (∑ i, T (g S) i) / 2 + a S
      --> ⊢ HasDerivAt (fun t => cs false (θ ((x i).ofLp 2 + t * (ee i k i).ofLp 2)) * f (x + t • ee i k)) (F false) 0
      · exact (q.cos.fun_mul (Dl (h.d x))).congr_deriv (by simp [F,cs])
      --> b : ∀ (S : I → Bool), E * Nm (g S) ≤ (∑ i, T (g S) i) / 2 + a S
      --> ⊢ HasDerivAt (fun t => cs true (θ ((x i).ofLp 2 + t * (ee i k i).ofLp 2)) * f (x + t • ee i k)) (F true) 0
      · exact (q.sin.fun_mul (Dl (h.d x))).congr_deriv (by simp [F,cs])
    have e (S) : D (g S) (ee i k) x=F (S i)*∏j∈univ.erase i,cs (S j) (θ (x j 2)) := by
      refine (Dl ((gs S).d x)).unique (((r (S i)).mul_const _).congr_of_eventuallyEq (.of_forall fun t=>?_))
      --> t : ℝ
      --> ⊢ (fun t => g S (x + t • ee i k)) t = (fun y => cs (S i) (θ ((x i).ofLp 2 + y * (ee i k i).ofLp 2)) * f (x + y • ee i k) * …) t
      simp only [g]; rw [←mul_prod_erase univ _ (mem_univ i),mul_right_comm]
      --> ⊢ cs (S i) (θ (((x + t • ee i k) i).ofLp 2)) * f (x + t • ee i k) * ∏ x_1 ∈ univ.erase i, cs (S x_1) (θ (((x + t • ee i k) x_1).ofLp 2)) = cs (S i) (θ ((x i).ofLp 2 + t * (ee i k i).ofLp 2)) * f (x + t • ee i k) * ∏ x_1 ∈ univ.erase i, cs (S x_1) (θ ((x x_1).ofLp 2))
      exact congrArg₂ _ rfl (prod_congr rfl fun j m=>by simp [ee,ne_of_mem_erase m])
    simp only [e]; rw [mg1]; simp [F,cs,d]
    --> ⊢ (Real.cos (θ ((x i).ofLp 2)) * (deriv θ ((x i).ofLp 2) * (ee i k i).ofLp 2) * f x + Real.sin (θ ((x i).ofLp 2)) * D f (ee i k) x) ^ 2 + (-(Real.sin (θ ((x i).ofLp 2)) * (deriv θ ((x i).ofLp 2) * (ee i k i).ofLp 2) * f x) + Real.cos (θ ((x i).ofLp 2)) * D f (ee i k) x) ^ 2 = …
    linear_combination (D f (ee i k) x^2+(ee i k i 2)^2*(deriv θ (x i 2)^2*f x^2))*Real.sin_sq_add_cos_sq (θ (x i 2))
  have t (i) : ∑S,T (g S) i=T f i+mean (fun x=>deriv θ (x i 2)^2) f := by
    have this (k):∑S,∫x,D (g S) (ee i k) x^2=(∫x,D f (ee i k) x^2)+(ee i k i 2)^2*mean (fun x=>deriv θ (x i 2)^2) f := by
      rw [←integral_finset_sum _ fun S _=>(gs S).di _]; simp only [dk]
      --> ⊢ ∫ (a : X), D f (ee i k) a ^ 2 + (ee i k i).ofLp 2 ^ 2 * (deriv θ ((a i).ofLp 2) ^ 2 * f a ^ 2) = …
      rw [integral_add (h.di _) (Integrable.const_mul (o i) _),integral_const_mul]; /-> ⊢ (∫ (a : X), D f (ee i k) a ^ 2) + (ee i k i).ofLp 2 ^ 2 * ∫ (a : X), … a * f a ^ 2 = (∫ (x : X), D f (ee i k) x ^ 2) + (ee i k i).ofLp 2 ^ 2 * mean (fun x => deriv θ ((x i).ofLp 2) ^ 2) f -/ rfl
    unfold T; rw [sum_comm]; simp only [this,sum_add_distrib]; /-> ⊢ (∑ x, ∫ (x_1 : X), D f (ee i x) x_1 ^ 2) + ∑ x, (ee i x i).ofLp 2 ^ 2 * … = (∑ k, ∫ (x : X), D f (ee i k) x ^ 2) + mean (fun x => deriv θ ((x i).ofLp 2) ^ 2) f -/ simp [ee]
  have l:=(y.add ((Has.sum fun i=>(o i).h).mul (1/2))).ae ((okU h μ 1 fun i _=>c i).h.add (h.h B)) (aen.mono fun x e z=>P x e fun m i=>(c i).resolve_left m x z)
  --> l : ∑ S, a S + 1 / 2 * ∑ j, mean (fun x => deriv θ ((x j).ofLp 2) ^ 2) f ≤ mean (U μ 1) f + B * Nm f
  have s:=sum_le_sum (s:=univ) fun S _=>b S
  --> s : ∑ i, E * Nm (g i) ≤ ∑ i, ((∑ i_1, T (g i) i_1) / 2 + a i)
  rw [←mul_sum,←n,sum_add_distrib,←sum_div,sum_comm] at s
  --> s : E * Nm f ≤ (∑ y, ∑ x, T (g x) y) / 2 + ∑ x, a x
  simp only [t,sum_add_distrib] at s
  --> s : E * Nm f ≤ (∑ x, T f x + ∑ x, mean (fun x_1 => deriv θ ((x_1 x).ofLp 2) ^ 2) f) / 2 + ∑ x, a x
  unfold En; /-> ⊢ (E - B) * Nm f ≤ (∑ i, T f i) / 2 + mean (U μ 1) f -/ linarith
lemma lbi (κ) (S:Particles 13) (m:S.mass=fun _=>1) (p:∀x,S.potential x=U κ 1 x) (a:∀f,S.Allowed f↔Pauli 7 f∧∀i,Cf κ f i) (E) : E∈lowerBounds (S.energy '' {f|S.IsState f})↔LB κ E := by
  have en (f) (h:Sm f) (c:∀i,Cf κ f i) : S.energy f=En κ f := by
    have k (i):=integrable_finset_sum univ fun k _=>h.di (ee i k)
    --> k : ∀ (i : I), Integrable (fun a => ∑ i_1, D f (ee i i_1) a ^ 2) volume
    have e (x):kinetic S.mass f x=(∑i,∑k,D f (ee i k) x^2)/2:=by simp only [kinetic,m,mul_one,sum_div,D,ee]
    simp only [Particles.energy,e,p]
    --> ⊢ ∫ (x : Fin 13 → Space), (∑ i, ∑ k, D f (ee i k) x ^ 2) / 2 + U κ 1 x * f x ^ 2 = En κ f
    rw [integral_add ((integrable_finset_sum _ fun i _=>k i).div_const 2) (okU h κ 1 fun i _=>c i),integral_div,integral_finset_sum _ fun i _=>k i]
    --> ⊢ (∑ i, ∫ (a : X), ∑ i_1, D f (ee i i_1) a ^ 2) / 2 + ∫ (a : X), U κ 1 a * f a ^ 2 = En κ f
    simp only [En,T,mean,fun i=>integral_finset_sum univ fun k _=>h.di (ee i k)]
  constructor
  --> ⊢ E ∈ lowerBounds (S.energy '' {f | S.IsState f}) → LB κ E
  · intro l f h pa c
    --> l : E ∈ lowerBounds (S.energy '' {f | S.IsState f});  f : X → ℝ;  h : Sm f;  pa : Pauli 7 f
    --> c : ∀ (i : I), Cf κ f i  ⊢ E * Nm f ≤ En κ f
    rcases (show 0≤Nm f by unfold Nm; positivity).eq_or_lt with z|z
    --> z : 0 = Nm f
    · have e:=(integral_eq_zero_iff_of_nonneg (fun x=>sq_nonneg (f x)) (by simpa [Ok] using h.k 1)).1 z.symm
      --> e : (fun x => f x ^ 2) =ᵐ[volume] 0
      have:mean (U κ 1) f=0:=integral_eq_zero_of_ae (e.mono fun x q=>mul_eq_zero_of_right _ q)
      rw [←z,En,this,mul_zero]; unfold T; /-> ⊢ 0 ≤ (∑ i, ∑ k, ∫ (x : X), D f (ee i k) x ^ 2) / 2 + 0 -/ positivity
    --> z : 0 < Nm f
    obtain ⟨r,hr⟩:∃r:ℝ,r^2=(Nm f)⁻¹:=⟨_,Real.sq_sqrt (by positivity)⟩
    have s:Sm fun x=>r*f x:=⟨contDiff_const.mul h.s,h.c.mul_left⟩
    have C (i):Cf κ (fun x=>r*f x) i:=(c i).imp id fun k x z=>k x (right_ne_zero_of_mul z)
    have:=l ⟨_,⟨s.s,s.c,(a _).2 ⟨fun i j e q x=>by simp [pa i j e q x],C⟩,by simp only [mul_pow,integral_const_mul,hr]; exact inv_mul_cancel₀ z.ne'⟩,en _ s C⟩
    --> this : E ≤ En κ fun x => r * f x
    have d (v x):D (fun x=>r*f x) v x=r*D f v x:=(Dl (s.d x)).unique ((Dl (h.d x)).const_mul r)
    rw [←le_div_iff₀ z]; refine this.trans_eq ?_
    --> ⊢ (En κ fun x => r * f x) = En κ f / Nm f
    simp only [En,T,mean,d,mul_pow,mul_left_comm (U _ _ _),integral_const_mul,←mul_sum,hr]; /-> ⊢ ((Nm f)⁻¹ * ∑ i, ∑ i_1, ∫ (a : X), D f (ee i i_1) a ^ 2) / 2 + (Nm f)⁻¹ * ∫ (a : Fin 13 → Space), U κ 1 a * f a ^ 2 = ((∑ i, ∑ k, ∫ (x : X), D f (ee i k) x ^ 2) / 2 + ∫ (x : Fin 13 → Space), U κ 1 x * f x ^ 2) / Nm f -/ ring
  --> ⊢ LB κ E → E ∈ lowerBounds (S.energy '' {f | S.IsState f})
  · rintro l _ ⟨f,⟨s,c,A,n⟩,rfl⟩
    --> l : LB κ E;  f : (Fin 13 → Space) → ℝ;  s : ContDiff ℝ (↑⊤) f;  c : HasCompactSupport f
    --> A : S.Allowed f;  n : ∫ (x : Fin 13 → Space), f x ^ 2 = 1  ⊢ E ≤ S.energy f
    rw [a] at A; rw [en f ⟨s,c⟩ A.2]
    --> A : Pauli 7 f ∧ ∀ (i : I), Cf κ f i  ⊢ E ≤ En κ f
    simpa [Nm,n] using l f ⟨s,c⟩ A.1 A.2
lemma bdd : LB 0 (CC 0-1098.5) := by
  intro f h _ c
  --> f : X → ℝ;  h : Sm f;  a✝ : Pauli 7 f;  c : ∀ (i : I), Cf 0 f i  ⊢ (CC 0 - 1098.5) * Nm f ≤ En 0 f
  have l:=((h.h (CC 0)).sub (Has.sum fun i=>hav fun n=>(cn h i n).1)).le (okU h 0 1 fun i _=>c i).h (fun x _=>by
    --> x : X;  x✝ : f x ≠ 0  ⊢ (CC 0 - ∑ j, av fun x_1 => 1 / ‖x j - R x_1‖) ≤ U 0 1 x
    simp [U,aa,bb,sub_eq_add_neg]; unfold off; /-> ⊢ 0 ≤ ∑ x_1, ∑ x_2, (if x_1 = x_2 then 0 else 1 / 2) * ‖x x_1 + -x x_2‖⁻¹ -/ positivity)
  --> l : (CC 0 * Nm f - ∑ j, av fun n => mean (fun x => 1 / ‖x j - R n‖) f) ≤ mean (U 0 1) f
  have:∑i:I,av (fun n=>mean (fun x=>1/‖x i-R n‖) f)≤∑i,(T f i/2+84.5*Nm f):=sum_le_sum fun i _=>by
    --> i : I;  x✝ : i ∈ univ  ⊢ (av fun n => mean (fun x => 1 / ‖x i - R n‖) f) ≤ T f i / 2 + 84.5 * Nm f
    unfold av; /-> ⊢ 4 * (fun n => mean (fun x => 1 / ‖x i - R n‖) f) 0 + 8 * (fun n => mean (fun x => 1 / ‖x i - R n‖) f) 1 + (fun n => mean (fun x => 1 / ‖x i - R n‖) f) 2 ≤ T f i / 2 + 84.5 * Nm f -/ linarith [(cn h i 0).2,(cn h i 1).2,(cn h i 2).2]
  simp only [sum_add_distrib,←sum_div,sum_const,card_univ,Fintype.card_fin,nsmul_eq_mul,Nat.cast_ofNat] at this
  --> this : (∑ i, av fun n => mean (fun x => 1 / ‖x i - R n‖) f) ≤ (∑ i, T f i) / 2 + 13 * (84.5 * Nm f)
  unfold En; /-> ⊢ (CC 0 - 1098.5) * Nm f ≤ (∑ i, T f i) / 2 + mean (U 0 1) f -/ linarith
lemma top {E} (l:LB 0 E) : E≤CC 0 := by
  let b:ContDiffBump (0:X):=⟨1,2,one_pos,one_lt_two⟩
  have s:Sm b:=⟨b.contDiff,b.hasCompactSupport⟩
  have:=del (.inl rfl) l s (fun _=>false) (by simp) (fun s m x=>by
    --> s : ↥G;  m : ∀ (i : I), ¬false = true → ↑s i = i;  x : X  ⊢ ↑b (x ∘ ⇑↑s) = sg ↑s * ↑b x
    have:s.1=1:=Equiv.ext fun i=>m i (by simp)
    simp [this,sg])
  --> this : E * Nm ↑b ≤ (∑ i, ind false * T (↑b) i) / 2 + mean (U 0 fun i => ind false) ↑b
  have p:0<Nm b:=integral_pos_of_integrable_nonneg_nonzero (x:=0) (b.continuous.pow 2) (by simpa [Ok] using s.k 1) (fun x=>sq_nonneg _) (by simp [b.one_of_mem_closedBall (Metric.mem_closedBall_self b.rIn_pos.le)])
  simp [ind,mean,U,integral_const_mul] at this
  --> this : E * Nm ↑b ≤ CC 0 * ∫ (a : Fin 13 → Space), ↑b a ^ 2
  exact le_of_mul_le_mul_right this p
lemma fin {a b:ℝ} (u:∀E,LB 0 E→LB 1 (E-a)) (v:∀E,LB 1 E→LB 0 (E-b)) : -a≤quantity ∧ quantity≤b := by
  have A:=lbi 0 (molecule 13 7 nuclei) rfl pot0 (by simp [molecule,Cf])
  --> A : ∀ (E : ℝ), E ∈ lowerBounds ((molecule 13 7 nuclei).energy '' {f | (molecule 13 7 nuclei).IsState f}) ↔ LB 0 E
  have B:=lbi 1 (aboveSurface 1 13 7 nuclei) rfl (fun x=>by rw [←pot1,←pot0]; rfl) (fun f=>and_congr Iff.rfl ⟨fun h i=>.inr fun x z=>h x z i,fun h x z i=>(h i).resolve_left one_ne_zero x z⟩)
  --> B : ∀ (E : ℝ), E ∈ lowerBounds ((aboveSurface 1 13 7 nuclei).energy '' {f | (aboveSurface 1 13 7 nuclei).IsState f}) ↔ LB 1 E
  have p:=isGLB_csInf (Set.nonempty_iff_ne_empty.2 fun e=>by have:=top ((A (CC 0+1)).1 (by rw [e]; simp)); linarith) ⟨_,(A _).2 bdd⟩
  --> p : IsGLB ((molecule 13 7 nuclei).energy '' {f | (molecule 13 7 nuclei).IsState f}) (sInf ((molecule 13 7 nuclei).energy '' {f | (molecule 13 7 nuclei).IsState f}))
  have q:=isGLB_csInf (Set.nonempty_iff_ne_empty.2 fun e=>by have:=top (v _ ((B (CC 0+b+1)).1 (by rw [e]; simp))); linarith) ⟨_,(B _).2 (u _ bdd)⟩
  --> q : IsGLB ((aboveSurface 1 13 7 nuclei).energy '' {f | (aboveSurface 1 13 7 nuclei).IsState f}) (sInf ((aboveSurface 1 13 7 nuclei).energy '' {f | (aboveSurface 1 13 7 nuclei).IsState f}))
  have:=q.2 ((B _).2 (u _ ((A _).1 p.1)))
  --> this : sInf ((molecule 13 7 nuclei).energy '' {f | (molecule 13 7 nuclei).IsState f}) - a ≤ sInf ((aboveSurface 1 13 7 nuclei).energy '' {f | (aboveSurface 1 13 7 nuclei).IsState f})
  have:=p.2 ((A _).2 (v _ ((B _).1 q.1)))
  --> this : … - b ≤ sInf ((molecule 13 7 nuclei).energy '' {f | (molecule 13 7 nuclei).IsState f})
  unfold quantity Particles.groundEnergy; /-> ⊢ -a ≤ sInf ((aboveSurface 1 13 7 nuclei).energy '' {ψ | (aboveSurface 1 13 7 nuclei).IsState ψ}) - sInf ((molecule 13 7 nuclei).energy '' {ψ | (molecule 13 7 nuclei).IsState ψ}) ∧ sInf ((aboveSurface 1 13 7 nuclei).energy '' {ψ | (aboveSurface 1 13 7 nuclei).IsState ψ}) - sInf ((molecule 13 7 nuclei).energy '' {ψ | (molecule 13 7 nuclei).IsState ψ}) ≤ b -/ constructor <;> linarith
lemma ramp : ∃r:ℝ→ℝ,ContDiff ℝ (⊤:ℕ∞) r ∧ (∀z≤0,r z=0) ∧ (∀z≥1,r z=1) ∧ ∀z,0≤deriv r z ∧ deriv r z≤1.000003 := by
  let b:ContDiffBump (0.5:ℝ):=⟨0.499999,0.5,by norm_num,by norm_num⟩
  have s:Function.support (b.normed volume)=Set.Ioo 0 1:=by rw [b.support_normed_eq,Real.ball_eq_Ioo]; /-> ⊢ Set.Ioo (0.5 - b.rOut) (0.5 + b.rOut) = Set.Ioo 0 1 -/ norm_num [b]
  have d (z):=((b.continuous_normed (μ:=volume)).integral_hasStrictDerivAt 0 z).hasDerivAt
  --> d : ∀ (z : ℝ), HasDerivAt (fun u => ∫ (x : ℝ) in 0..u, b.normed volume x) (b.normed volume z) z
  have e:=funext fun z=>(d z).deriv
  --> e : (deriv fun u => ∫ (x : ℝ) in 0..u, b.normed volume x) = b.normed volume
  refine ⟨fun z=>∫t in (0:ℝ)..z,b.normed volume t,contDiff_infty_iff_deriv.2 ⟨fun z=>(d z).differentiableAt,by rw [deriv_eq d]; exact b.contDiff_normed⟩,fun z h=>?_,fun z h=>?_,fun z=>?_⟩
  --> z : ℝ;  h : z ≤ 0  ⊢ (fun z => ∫ (t : ℝ) in 0..z, b.normed volume t) z = 0
  · simp only [intervalIntegral.integral_of_ge h,neg_eq_zero]
    --> ⊢ ∫ (t : ℝ) in Set.Ioc z 0, b.normed volume t ∂volume = 0
    exact setIntegral_eq_zero_of_forall_eq_zero fun x m=>Function.notMem_support.1 (by rw [s]; /-> x : ℝ;  m : x ∈ Set.Ioc z 0  ⊢ x ∉ Set.Ioo 0 1 -/ exact fun k=>not_lt.2 m.2 k.1)
  --> z : ℝ;  h : z ≥ 1  ⊢ (fun z => ∫ (t : ℝ) in 0..z, b.normed volume t) z = 1
  · exact (intervalIntegral.integral_eq_integral_of_support_subset (by rw [s]; exact fun x m=>⟨m.1,m.2.le.trans h⟩)).trans b.integral_normed
  --> z : ℝ
  --> ⊢ 0 ≤ deriv (fun z => ∫ (t : ℝ) in 0..z, b.normed volume t) z ∧ deriv (fun z => ∫ (t : ℝ) in 0..z, b.normed volume t) z ≤ 1.000003
  · rw [(d z).deriv]; refine ⟨b.nonneg_normed z,?_⟩
    --> ⊢ b.normed volume z ≤ 1.000003
    have m:=b.measure_closedBall_le_integral volume
    --> m : volume.real (Metric.closedBall 0.5 b.rIn) ≤ ∫ (x : ℝ), ↑b x
    rw [Real.volume_real_closedBall b.rIn_pos.le,show b.rIn=0.499999 from rfl] at m
    --> m : 2 * 0.499999 ≤ ∫ (x : ℝ), ↑b x
    rw [b.normed_def,div_le_iff₀ (by linarith)]; /-> ⊢ ↑b z ≤ 1.000003 * ∫ (x : ℝ), ↑b x ∂volume -/ linarith [b.le_one (x:=z)]
open Numerics in
structure Pr (L z p:ℝ) : Prop where
  a : 0≤p
  b : p≤1
  l : z≤0→p=0
  r : L≤z→p=1
  s : 0≤z→p≤(2*(z/L))^2
  g : 0.1≤z→z≤L→∃i,zz i≤z ∧ z≤zz (i+1) ∧ pp L i-0.0001≤p ∧ p≤pp L i+0.0001
lemma cut (L:ℝ) (l:5≤L) : ∃θ:ℝ→ℝ,ContDiff ℝ (⊤:ℕ∞) θ ∧ (∀z≤0,θ z=0) ∧ (∀z,deriv θ z^2≤(1.571/L)^2) ∧ ∀z,Pr L z (Real.sin (θ z)^2) := by
  obtain ⟨r,s,a,b,d⟩:=ramp
  --> r : ℝ → ℝ;  s : ContDiff ℝ (↑⊤) r;  a : ∀ z ≤ 0, r z = 0;  b : ∀ z ≥ 1, r z = 1
  --> d : ∀ (z : ℝ), 0 ≤ deriv r z ∧ deriv r z ≤ 1.000003
  have L0:0<L:=by linarith
  have p0:=Real.pi_pos
  --> p0 : 0 < Real.pi
  have p1:=Real.pi_lt_d4
  --> p1 : Real.pi < 3.1416
  have df:=s.differentiable (by simp)
  --> df : Differentiable ℝ r
  have lip:=image_sub_le_mul_sub_of_deriv_le df fun z=>(d z).2
  --> lip : ∀ ⦃x y : ℝ⦄, x ≤ y → r y - r x ≤ 1.000003 * (y - x)
  have A (z) (h:z≤0):r (z/L)=0:=a _ (div_nonpos_of_nonpos_of_nonneg h L0.le)
  have a0:=a 0 le_rfl
  --> a0 : r 0 = 0
  refine ⟨fun z=>Real.pi/2*r (z/L),by fun_prop,fun z h=>by simp [A z h],fun z=>?_,fun z=>⟨sq_nonneg _,Real.sin_sq_le_one _,fun h=>by simp [A z h],fun h=>by simp [b _ ((one_le_div L0).2 h)],fun h=>?_,fun h k=>?_⟩⟩
  --> z : ℝ  ⊢ deriv (fun z => Real.pi / 2 * r (z / L)) z ^ 2 ≤ (1.571 / L) ^ 2
  · have:HasDerivAt (fun z=>Real.pi/2*r (z/L)) (Real.pi/2*deriv r (z/L)/L) z:=(((df (z/L)).hasDerivAt.comp z ((hasDerivAt_id' z).div_const L)).const_mul _).congr_deriv (by ring)
    obtain ⟨u,v⟩:=d (z/L)
    --> u : 0 ≤ deriv r (z / L);  v : deriv r (z / L) ≤ 1.000003
    rw [this.deriv]; gcongr; /-> ⊢ Real.pi / 2 * deriv r (z / L) ≤ 1.571 -/ nlinarith
  --> z : ℝ;  h : 0 ≤ z  ⊢ Real.sin ((fun z => Real.pi / 2 * r (z / L)) z) ^ 2 ≤ (2 * (z / L)) ^ 2
  · have w:0≤z/L:=by positivity
    have:=monotone_of_deriv_nonneg df (fun z=>(d z).1) w
    --> this : r 0 ≤ r (z / L)
    have q:=lip w
    --> q : r (z / L) - r 0 ≤ 1.000003 * (z / L - 0)
    rw [a0] at this q
    --> this : 0 ≤ r (z / L);  q : r (z / L) - 0 ≤ 1.000003 * (z / L - 0)
    exact Real.sin_sq_le_sq.trans (pow_le_pow_left₀ (by positivity) (by nlinarith) 2)
  --> z : ℝ;  h : 0.1 ≤ z;  k : z ≤ L
  --> ⊢ ∃ i, Numerics.zz i ≤ z ∧ z ≤ Numerics.zz (i + 1) ∧ Numerics.pp L i - 1e-4 ≤ Real.sin ((fun z => Real.pi / 2 * r (z / L)) z) ^ 2 ∧ Real.sin ((fun z => Real.pi / 2 * r (z / L)) z) ^ 2 ≤ Numerics.pp L i + 1e-4
  · have u:=Nat.floor_le (show 0≤(z-0.1)*10000 by linarith)
    --> u : ↑⌊(z - 0.1) * 10000⌋₊ ≤ (z - 0.1) * 10000
    have v:=Nat.lt_floor_add_one ((z-0.1)*10000)
    --> v : (z - 0.1) * 10000 < ↑⌊(z - 0.1) * 10000⌋₊ + 1
    generalize ⌊(z-0.1)*10000⌋₊=i at u v
    --> i : ℕ;  u : ↑i ≤ (z - 0.1) * 10000;  v : (z - 0.1) * 10000 < ↑i + 1
    have Z (i:ℕ):Numerics.zz i=0.1+i/10000:=by norm_num [Numerics.zz]
    refine ⟨i,by linarith [Z i],by rw [Z]; push_cast; linarith,?_⟩
    --> ⊢ Numerics.pp L i - 1e-4 ≤ Real.sin ((fun z => Real.pi / 2 * r (z / L)) z) ^ 2 ∧ Real.sin ((fun z => Real.pi / 2 * r (z / L)) z) ^ 2 ≤ Numerics.pp L i + 1e-4
    have w:0≤z/L:=div_nonneg (by linarith) L0.le
    have w1:=(div_le_one L0).2 k
    --> w1 : z / L ≤ 1
    have e0:Numerics.zz i/L≤z/L:=by gcongr; /-> ⊢ Numerics.zz i ≤ z -/ linarith [Z i]
    have e1:z/L-Numerics.zz i/L≤0.00002:=by rw [←sub_div,div_le_iff₀ L0]; /-> ⊢ z - Numerics.zz i ≤ 2e-5 * L -/ linarith [Z i]
    have e:|r (z/L)-Numerics.zz i/L|≤0.00003:=abs_le.2 ⟨by linarith [lip w1,b 1 le_rfl],by linarith [lip w]⟩
    have c:=Real.abs_cos_sub_cos_le (2*(Real.pi/2*r (z/L))) (2*(Real.pi/2*(Numerics.zz i/L)))
    --> c : |Real.cos (2 * (Real.pi / 2 * r (z / L))) - Real.cos (2 * (Real.pi / 2 * (Numerics.zz i / L)))| ≤ |2 * (Real.pi / 2 * r (z / L)) - 2 * (Real.pi / 2 * (Numerics.zz i / L))|
    rw [←mul_sub,←mul_sub,←mul_assoc _ _ (_-_),abs_mul,abs_of_pos (a:=2*(Real.pi/2)) (by positivity)] at c
    --> c : … ≤ 2 * (Real.pi / 2) * |r (z / L) - Numerics.zz i / L|
    have c':=abs_le.1 (c.trans (show _≤0.0002 by nlinarith))
    --> c' : -2e-4 ≤ Real.cos (2 * (Real.pi / 2 * r (z / L))) - Real.cos (2 * (Real.pi / 2 * (Numerics.zz i / L))) ∧ Real.cos (2 * (Real.pi / 2 * r (z / L))) - Real.cos (2 * (Real.pi / 2 * (Numerics.zz i / L))) ≤ 2e-4
    simp only [Numerics.pp,Nat.cast_ofNat,Real.sin_sq_eq_half_sub]; /-> ⊢ 1 / 2 - Real.cos (2 * (Real.pi / 2 * (Numerics.zz i / L))) / 2 - 1e-4 ≤ 1 / 2 - Real.cos (2 * (Real.pi / 2 * r (z / L))) / 2 ∧ 1 / 2 - Real.cos (2 * (Real.pi / 2 * r (z / L))) / 2 ≤ 1 / 2 - Real.cos (2 * (Real.pi / 2 * (Numerics.zz i / L))) / 2 + 1e-4 -/ constructor <;> linarith [c'.1,c'.2]
lemma Z (i:ℕ):Numerics.zz i=0.1+i/10000:=by norm_num [Numerics.zz]
lemma lo1 (F:Facts) {z p} (h:Pr 12 z p) (z0:0<z) (k:z≤12) : (3*p^2+p/4)/z+(1-p)/32+13*max 0 ((1-p)/(15-z)-1/(15+z))≤0.29175 := by
  have p0:=h.a
  --> p0 : 0 ≤ p
  have p1:=h.b
  --> p1 : p ≤ 1
  rcases le_total z 0.1 with s|s
  --> s : z ≤ 0.1
  · have q:p≤z/100:=by nlinarith [h.s z0.le]
    have:(3*p^2+p/4)/z≤0.1:=by rw [div_le_iff₀ z0]; /-> ⊢ 3 * p ^ 2 + p / 4 ≤ 0.1 * z -/ nlinarith
    have:(1-p)/(15-z)≤0.07:=by rw [div_le_iff₀] <;> linarith
    have:0.06≤1/(15+z):=by rw [le_div_iff₀] <;> linarith
    have:max 0 ((1-p)/(15-z)-1/(15+z))≤0.01:=max_le (by norm_num) (by linarith)
    linarith
  --> s : 0.1 ≤ z
  obtain ⟨i,a,b,c,d⟩:=h.g s k
  --> i : ℕ;  a : Numerics.zz i ≤ z;  b : z ≤ Numerics.zz (i + 1);  c : Numerics.pp 12 i - 1e-4 ≤ p
  --> d : p ≤ Numerics.pp 12 i + 1e-4
  have f:=F.2.2.2.1 i (by rify; /-> ⊢ ↑i < 119001 -/ linarith [Z i])
  --> f : Numerics.lo (Numerics.zz i) (Numerics.zz (i + 1)) (Numerics.pp 12 i - 1e-4) (Numerics.pp 12 i + 1e-4) ≤ 0.29175
  have e:=Z (i+1); push_cast at e
  --> e : Numerics.zz (i + 1) = 0.1 + (↑i + 1) / 10000
  have:0<Numerics.zz i:=by rw [Z]; /-> ⊢ 0 < 0.1 + ↑i / 10000 -/ positivity
  refine le_trans ?_ (f.trans (by norm_num))
  --> ⊢ … ≤ Numerics.lo (Numerics.zz i) (Numerics.zz (i + 1)) (Numerics.pp 12 i - 1e-4) (Numerics.pp 12 i + 1e-4)
  unfold Numerics.lo; (try push_cast)
  --> ⊢ … ≤ (3 * (Numerics.pp 12 i + 1e-4) ^ 2 + (Numerics.pp 12 i + 1e-4) / 4) / Numerics.zz i + (1 - (Numerics.pp 12 i - 1e-4)) / 32 + 13 * max 0 ((1 - (Numerics.pp 12 i - 1e-4)) / (15 - Numerics.zz (i + 1)) - 1 / (15 + Numerics.zz (i + 1)))
  gcongr <;> linarith [Z i,sq_nonneg (Numerics.pp 12 i+0.0001)]
lemma hi1 (F:Facts) {z p} (h:Pr 5 z p) (z0:0<z) (k:z≤5) : 13+13*(1-p)*((z+z^2/30)/(15-z))-15*(p/(4*z))≤13.76 := by
  have p0:=h.a
  --> p0 : 0 ≤ p
  have p1:=h.b
  --> p1 : p ≤ 1
  have:0<15-z:=by linarith
  rcases le_total z 0.1 with s|s
  --> s : z ≤ 0.1
  · have:(z+z^2/30)/(15-z)≤0.01:=by rw [div_le_iff₀] <;> nlinarith
    have:0≤p/(4*z):=by positivity
    nlinarith
  --> s : 0.1 ≤ z
  obtain ⟨i,a,b,c,d⟩:=h.g s k
  --> i : ℕ;  a : Numerics.zz i ≤ z;  b : z ≤ Numerics.zz (i + 1);  c : Numerics.pp 5 i - 1e-4 ≤ p
  --> d : p ≤ Numerics.pp 5 i + 1e-4
  have f:=F.2.2.2.2.1 i (by rify; /-> ⊢ ↑i < 49001 -/ linarith [Z i])
  --> f : Numerics.hi (Numerics.zz (i + 1)) (Numerics.pp 5 i - 1e-4) ≤ 13.76
  have e:=Z (i+1); push_cast at e
  --> e : Numerics.zz (i + 1) = 0.1 + (↑i + 1) / 10000
  refine le_trans ?_ (f.trans (by norm_num))
  --> ⊢ … ≤ Numerics.hi (Numerics.zz (i + 1)) (Numerics.pp 5 i - 1e-4)
  have:0<Numerics.zz (i+1):=by linarith
  unfold Numerics.hi; (try push_cast)
  --> ⊢ … ≤ 13 + 13 * (1 - (Numerics.pp 5 i - 1e-4)) * ((Numerics.zz (i + 1) + Numerics.zz (i + 1) ^ 2 / 30) / (15 - Numerics.zz (i + 1))) - 15 * ((Numerics.pp 5 i - 1e-4) / (4 * Numerics.zz (i + 1)))
  gcongr <;> linarith [Z i,sq_nonneg (Numerics.pp 12 i+0.0001)]
def O (n:Fin 3) : Space := !₂[R n 0,R n 1,0]
lemma geo (y:Space) (n) : ∃s≥0,‖y-R n‖=√(s+(y 2-15)^2) ∧ ds y (R n)=√(s+(y 2+15)^2) ∧ ‖y-O n‖^2=s+y 2^2 :=
  ⟨(y 0-R n 0)^2+(y 1-R n 1)^2,by positivity,by rw [dn,Rz],by rw [de,Rz],by rw [dn,Real.sq_sqrt (by positivity)]; /-> ⊢ (y.ofLp 0 - (O n).ofLp 0) ^ 2 + (y.ofLp 1 - (O n).ofLp 1) ^ 2 + (y.ofLp 2 - (O n).ofLp 2) ^ 2 = (y.ofLp 0 - (R n).ofLp 0) ^ 2 + (y.ofLp 1 - (R n).ofLp 1) ^ 2 + y.ofLp 2 ^ 2 -/ simp [O]⟩
lemma rat {a b c:ℝ} (p:0<b) (q:0<c) (h:b≤c^2*a) : 1/√a≤c*(1/√b) := by
  have:0<a:=pos_of_mul_pos_right (p.trans_le h) (sq_nonneg _)
  rw [mul_one_div,div_le_div_iff₀ (by positivity) (by positivity),one_mul]
  --> ⊢ √b ≤ c * √a
  simpa [Real.sqrt_sq q.le,Real.sqrt_mul (sq_nonneg c)] using Real.sqrt_le_sqrt h
lemma lo2 (F:Facts) {y:Space} {p} (h:Pr 12 (y 2) p) (z0:0<y 2) (n) : (3*p^2+p/4)/y 2+(1-p)/32+13*((1-p)*(1/‖y-R n‖)-1/ds y (R n))≤0.29175 := by
  obtain ⟨s,s0,a,b,-⟩:=geo y n
  --> s : ℝ;  s0 : s ≥ 0;  a : ‖y - R n‖ = √(s + (y.ofLp 2 - 15) ^ 2)
  --> b : ds y (R n) = √(s + (y.ofLp 2 + 15) ^ 2)
  rw [a,b]; clear a b; generalize y 2=z at *
  --> z : ℝ;  h : Pr 12 z p;  z0 : 0 < z
  --> ⊢ (3 * p ^ 2 + p / 4) / z + (1 - p) / 32 + 13 * ((1 - p) * (1 / √(s + (z - 15) ^ 2)) - 1 / √(s + (z + 15) ^ 2)) ≤ 0.29175
  have v:0≤1/√(s+(z+15)^2):=by positivity
  rcases le_total 12 z with k|k
  --> k : 12 ≤ z
  · have:(3*1^2+1/4)/z≤0.28:=by rw [div_le_iff₀ z0]; /-> ⊢ 3 * 1 ^ 2 + 1 / 4 ≤ 0.28 * z -/ linarith
    rw [h.r k]; /-> ⊢ (3 * 1 ^ 2 + 1 / 4) / z + (1 - 1) / 32 + 13 * ((1 - 1) * (1 / √(s + (z - 15) ^ 2)) - 1 / √(s + (z + 15) ^ 2)) ≤ 0.29175 -/ linarith
  --> k : z ≤ 12
  refine le_trans ?_ (lo1 F h z0 k)
  --> ⊢ … ≤ (3 * p ^ 2 + p / 4) / z + (1 - p) / 32 + 13 * max 0 ((1 - p) / (15 - z) - 1 / (15 + z))
  gcongr _+13*?_
  --> ⊢ (1 - p) * (1 / √(s + (z - 15) ^ 2)) - 1 / √(s + (z + 15) ^ 2) ≤ max 0 ((1 - p) / (15 - z) - 1 / (15 + z))
  have m:0<15-z:=by linarith
  have r:=rat (a:=s+(z-15)^2) (b:=s+(z+15)^2) (c:=(15+z)/(15-z)) (by positivity) (by positivity) (by field_simp; /-> ⊢ (s + (z + 15) ^ 2) * (15 - z) ^ 2 ≤ (15 + z) ^ 2 * (s + (z - 15) ^ 2) -/ nlinarith [mul_nonneg s0 z0.le])
  --> r : 1 / √(s + (z - 15) ^ 2) ≤ (15 + z) / (15 - z) * (1 / √(s + (z + 15) ^ 2))
  have w:1/√(s+(z+15)^2)≤1/(15+z):=one_div_le_one_div_of_le (by positivity) (Real.le_sqrt_of_sq_le (by linarith))
  generalize 1/√(s+(z+15)^2)=t at *
  --> t : ℝ;  v : 0 ≤ t;  r : 1 / √(s + (z - 15) ^ 2) ≤ (15 + z) / (15 - z) * t;  w : t ≤ 1 / (15 + z)
  --> ⊢ (1 - p) * (1 / √(s + (z - 15) ^ 2)) - t ≤ max 0 ((1 - p) / (15 - z) - 1 / (15 + z))
  calc _≤(1-p)*((15+z)/(15-z)*t)-t:=by gcongr; /-> ⊢ 0 ≤ 1 - p -/ linarith [h.b]
    _=((1-p)/(15-z)-1/(15+z))*(t*(15+z)):=by field_simp
    _≤ max 0 ((1-p)/(15-z)-1/(15+z))*1:=mul_le_mul (le_max_right _ _) ((le_div_iff₀ (by positivity)).1 w) (by positivity) (le_max_left _ _)
    _=_:=mul_one _
lemma hi2 (F:Facts) {y:Space} {p} (h:Pr 5 (y 2) p) (n) : 13*((1-p)*(1/‖y-R n‖)+p*(1/ds y (R n)))-p/(4*|y 2|)≤13.76*(1/√(225+‖y-O n‖^2)) := by
  obtain ⟨s,s0,a,b,c⟩:=geo y n
  --> s : ℝ;  s0 : s ≥ 0;  a : ‖y - R n‖ = √(s + (y.ofLp 2 - 15) ^ 2)
  --> b : ds y (R n) = √(s + (y.ofLp 2 + 15) ^ 2);  c : ‖y - O n‖ ^ 2 = s + y.ofLp 2 ^ 2
  rw [a,b,c]; clear a b c; generalize y 2=z at *
  --> z : ℝ;  h : Pr 5 z p
  --> ⊢ 13 * ((1 - p) * (1 / √(s + (z - 15) ^ 2)) + p * (1 / √(s + (z + 15) ^ 2))) - p / (4 * |z|) ≤ 13.76 * (1 / √(225 + (s + z ^ 2)))
  have p0:=h.a
  --> p0 : 0 ≤ p
  have r:=fun a c=>@rat a (225+(s+z^2)) c (by positivity)
  --> r : ∀ (a c : ℝ), 0 < c → 225 + (s + z ^ 2) ≤ c ^ 2 * a → 1 / √a ≤ c * (1 / √(225 + (s + z ^ 2)))
  have v:0≤1/√(225+(s+z^2)):=by positivity
  have w:1/√(225+(s+z^2))≤1/15:=one_div_le_one_div_of_le (by positivity) (Real.le_sqrt_of_sq_le (by nlinarith))
  generalize 1/√(225+(s+z^2))=t at *
  --> t : ℝ;  r : ∀ (a c : ℝ), 0 < c → 225 + (s + z ^ 2) ≤ c ^ 2 * a → 1 / √a ≤ c * t;  v : 0 ≤ t
  --> w : t ≤ 1 / 15
  --> ⊢ 13 * ((1 - p) * (1 / √(s + (z - 15) ^ 2)) + p * (1 / √(s + (z + 15) ^ 2))) - p / (4 * |z|) ≤ 13.76 * t
  rcases le_or_gt z 0 with z0|z0
  --> z0 : z ≤ 0
  · rw [h.l z0,zero_div]; /-> ⊢ 13 * ((1 - 0) * (1 / √(s + (z - 15) ^ 2)) + 0 * (1 / √(s + (z + 15) ^ 2))) - 0 ≤ 13.76 * t -/ linarith [r (s+(z-15)^2) 1 one_pos (by linarith)]
  --> z0 : 0 < z
  have a:=mul_le_mul_of_nonneg_left (r (s+(z+15)^2) 1 one_pos (by linarith)) p0
  --> a : p * (1 / √(s + (z + 15) ^ 2)) ≤ p * (1 * t)
  have b:0≤p/(4*z):=by positivity
  rw [abs_of_pos z0]
  --> ⊢ 13 * ((1 - p) * (1 / √(s + (z - 15) ^ 2)) + p * (1 / √(s + (z + 15) ^ 2))) - p / (4 * z) ≤ 13.76 * t
  rcases le_total 5 z with k|k
  --> k : 5 ≤ z
  · obtain rfl:=h.r k; /-> h : Pr 5 z 1;  p0 : 0 ≤ 1;  a : 1 * (1 / √(s + (z + 15) ^ 2)) ≤ 1 * (1 * t);  b : 0 ≤ 1 / (4 * z)  ⊢ 13 * ((1 - 1) * (1 / √(s + (z - 15) ^ 2)) + 1 * (1 / √(s + (z + 15) ^ 2))) - 1 / (4 * z) ≤ 13.76 * t -/ linarith
  --> k : z ≤ 5
  have m:0<15-z:=by linarith
  have c:=r (s+(z-15)^2) (1+(z+z^2/30)/(15-z)) (by positivity) (by
    --> ⊢ 225 + (s + z ^ 2) ≤ (1 + (z + z ^ 2 / 30) / (15 - z)) ^ 2 * (s + (z - 15) ^ 2)
    have e:1≤(1+(z+z^2/30)/(15-z))^2:=one_le_pow₀ (le_add_of_nonneg_right (by positivity))
    have:(1+(z+z^2/30)/(15-z))^2*(z-15)^2=(15+z^2/30)^2:=by field_simp; /-> ⊢ (30 * (15 - z) + z * (30 + z)) ^ 2 * (z - 15) ^ 2 = (15 - z) ^ 2 * (30 * 15 + z ^ 2) ^ 2 -/ ring
    rw [mul_add,this]; /-> ⊢ 225 + (s + z ^ 2) ≤ (1 + (z + z ^ 2 / 30) / (15 - z)) ^ 2 * s + (15 + z ^ 2 / 30) ^ 2 -/ linarith [mul_le_mul_of_nonneg_right e s0,sq_nonneg (z^2)])
  --> c : 1 / √(s + (z - 15) ^ 2) ≤ (1 + (z + z ^ 2 / 30) / (15 - z)) * t
  linarith [mul_le_mul_of_nonneg_left c (sub_nonneg.2 h.b),mul_le_mul_of_nonneg_left w b,mul_le_mul_of_nonneg_left (hi1 F h z0 k) v]
lemma offl {A B:I→I→ℝ} (h:∀i j,i≠j→A i j≤B i j) : ∑i,∑j,off i j*A i j≤∑i,∑j,off i j*B i j :=
  sum_le_sum fun i _=>sum_le_sum fun j _=>by by_cases e:i=j <;> simp [off,e,h]
lemma offu (u:I→ℝ) : ∑i,∑j,off i j*u i=6*∑i,u i := by rw [offs]; simp [←mul_sum]; /-> ⊢ (13 * ∑ i, u i - ∑ i, u i) / 2 = 6 * ∑ i, u i -/ ring
lemma offv (u:I→ℝ) : ∑i,∑j,off i j*u j=6*∑i,u i := by rw [offs]; simp; /-> ⊢ (13 * ∑ j, u j - ∑ j, u j) / 2 = 6 * ∑ j, u j -/ ring
lemma lower (F:Facts) (E) : LB 0 E→LB 1 (E-(CI+13*(0.29175+0.00857))) := by
  obtain ⟨θ,s,t,d,P⟩:=cut 12 (by norm_num)
  --> θ : ℝ → ℝ;  s : ContDiff ℝ (↑⊤) θ;  t : ∀ z ≤ 0, θ z = 0
  --> d : ∀ (z : ℝ), deriv θ z ^ 2 ≤ (1.571 / 12) ^ 2;  P : ∀ (z : ℝ), Pr 12 z (Real.sin (θ z) ^ 2)
  refine cmpr (.inl rfl) (.inr rfl) θ s t fun x ne z=>?_
  --> x : X;  ne : ∀ (i j : I), i ≠ j → x i ≠ x j;  z : 1 ≠ 0 → ∀ (i : I), 0 < (x i).ofLp 2
  --> ⊢ Y 0 1 (fun i => Real.sin (θ ((x i).ofLp 2)) ^ 2) x + 1 / 2 * ∑ i, deriv θ ((x i).ofLp 2) ^ 2 ≤ U 1 1 x + (CI + 13 * (0.29175 + 857e-5))
  replace z:=z one_ne_zero
  --> z : ∀ (i : I), 0 < (x i).ofLp 2
  set p:=fun i=>Real.sin (θ (x i 2))^2
  --> ⊢ Y 0 1 p x + 1 / 2 * ∑ i, deriv θ ((x i).ofLp 2) ^ 2 ≤ U 1 1 x + (CI + 13 * (0.29175 + 857e-5))
  have h (i):Pr 12 (x i 2) (p i):=P _
  clear_value p
  have a (i):p i*aa 0 (x i)-(1-p i)*wl 1 (x i)+1/2*deriv θ (x i 2)^2+12*(p i^2/x i 2/4)≤aa 1 (x i)+(0.29175+0.00857) := by
    have l:=lo2 F (h i) (z i)
    --> l : ∀ (n : Fin 3), (3 * p i ^ 2 + p i / 4) / (x i).ofLp 2 + (1 - p i) / 32 + 13 * ((1 - p i) * (1 / ‖x i - R n‖) - 1 / ds (x i) (R n)) ≤ 0.29175
    simp only [aa,wl,av,abs_of_pos (z i)]
    linear_combination 4/13*l 0+8/13*l 1+1/13*l 2+1/2*d (x i 2)
  have b:=offl (A:=fun i j=>p i*p j*bb 0 (x i) (x j)) (B:=fun i j=>bb 1 (x i) (x j)+p i^2/x i 2/4+p j^2/x j 2/4) (fun i j e=>by
    --> i j : I;  e : i ≠ j
    --> ⊢ p i * p j * bb 0 (x i) (x j) ≤ bb 1 (x i) (x j) + p i ^ 2 / (x i).ofLp 2 / 4 + p j ^ 2 / (x j).ofLp 2 / 4
    have u:=z i
    --> u : 0 < (x i).ofLp 2
    have v:=z j
    --> v : 0 < (x j).ofLp 2
    have q:1/ds (x i) (x j)≤1/‖x i-x j‖:=one_div_le_one_div_of_le (norm_sub_pos_iff.2 (ne i j e)) (by rw [dn,de]; apply Real.sqrt_le_sqrt; /-> ⊢ ((x i).ofLp 0 - (x j).ofLp 0) ^ 2 + ((x i).ofLp 1 - (x j).ofLp 1) ^ 2 + ((x i).ofLp 2 - (x j).ofLp 2) ^ 2 ≤ ((x i).ofLp 0 - (x j).ofLp 0) ^ 2 + ((x i).ofLp 1 - (x j).ofLp 1) ^ 2 + ((x i).ofLp 2 + (x j).ofLp 2) ^ 2 -/ linarith [mul_pos u v])
    have r:=one_div_le_one_div_of_le (add_pos u v) (dz (x i) (x j))
    --> r : 1 / ds (x i) (x j) ≤ 1 / ((x i).ofLp 2 + (x j).ofLp 2)
    have:p i*p j*(1/(x i 2+x j 2))≤p i^2/x i 2/4+p j^2/x j 2/4:=by
      have k:0≤((p i*x j 2-p j*x i 2)^2+x i 2*x j 2*(p i-p j)^2)/(4*x i 2*x j 2*(x i 2+x j 2)):=by positivity
      refine sub_nonneg.1 (k.trans_eq ?_); field_simp; /-> ⊢ (p i * (x j).ofLp 2 - p j * (x i).ofLp 2) ^ 2 + (x j).ofLp 2 * (x i).ofLp 2 * (p i - p j) ^ 2 = ((x i).ofLp 2 + (x j).ofLp 2) * (p i ^ 2 * (x j).ofLp 2 + p j ^ 2 * (x i).ofLp 2) - p i * (x j).ofLp 2 * p j * (x i).ofLp 2 * 4 -/ ring
    unfold bb
    --> ⊢ p i * p j * (1 / ‖x i - x j‖ - 0 * (1 / ds (x i) (x j))) ≤ 1 / ‖x i - x j‖ - 1 * (1 / ds (x i) (x j)) + p i ^ 2 / (x i).ofLp 2 / 4 + p j ^ 2 / (x j).ofLp 2 / 4
    linarith [mul_le_mul_of_nonneg_left r (mul_nonneg (h i).a (h j).a),mul_le_mul_of_nonneg_left q (sub_nonneg.2 (mul_le_one₀ (h i).b (h j).a (h j).b))])
  --> b : ∑ i, ∑ j, off i j * (p i * p j * bb 0 (x i) (x j)) ≤ ∑ i, ∑ j, off i j * (bb 1 (x i) (x j) + p i ^ 2 / (x i).ofLp 2 / 4 + p j ^ 2 / (x j).ofLp 2 / 4)
  have A:=sum_le_sum (s:=univ) fun i _=>a i
  --> A : ∑ i, (p i * aa 0 (x i) - (1 - p i) * wl 1 (x i) + 1 / 2 * deriv θ ((x i).ofLp 2) ^ 2 + 12 * (p i ^ 2 / (x i).ofLp 2 / 4)) ≤ ∑ i, (aa 1 (x i) + (0.29175 + 857e-5))
  simp only [sum_add_distrib,sum_sub_distrib,←mul_sum,sum_const,card_univ,Fintype.card_fin,nsmul_eq_mul,Nat.cast_ofNat] at A
  --> A : ∑ x_1, p x_1 * aa 0 (x x_1) - ∑ x_1, (1 - p x_1) * wl 1 (x x_1) + 1 / 2 * ∑ i, deriv θ ((x i).ofLp 2) ^ 2 + 12 * ∑ i, p i ^ 2 / (x i).ofLp 2 / 4 ≤ ∑ x_1, aa 1 (x x_1) + (13 * 0.29175 + 13 * 857e-5)
  simp only [mul_add,sum_add_distrib,offu,offv] at b
  --> b : … ≤ ∑ x_1, ∑ x_2, off x_1 x_2 * bb 1 (x x_1) (x x_2) + 6 * ∑ i, p i ^ 2 / (x i).ofLp 2 / 4 + 6 * ∑ i, p i ^ 2 / (x i).ofLp 2 / 4
  simp only [Y,U,CC,Pi.one_apply,one_mul]; /-> ⊢ nuclearRepulsion nuclei - 0 * CI + ∑ i, p i * aa 0 (x i) + ∑ i, ∑ j, off i j * (p i * p j * bb 0 (x i) (x j)) - ∑ i, (1 - p i) * wl 1 (x i) + 1 / 2 * ∑ x_1, deriv θ ((x x_1).ofLp 2) ^ 2 ≤ nuclearRepulsion nuclei - CI + ∑ x_1, aa 1 (x x_1) + ∑ x_1, ∑ x_2, off x_1 x_2 * bb 1 (x x_1) (x x_2) + (CI + 13 * (0.29175 + 857e-5)) -/ linarith
open Numerics in
lemma many (F:Facts) (t:I→ℝ) (t0:∀i,0≤t i) (B:I→I→ℝ) (h:∀i j,i≠j→0<t i+t j ∧ 1/(t i+t j)≤B i j) : 13.76*∑i,1/√(225+t i^2)≤(∑i,∑j,off i j*B i j)+13*0.4711 := by
  obtain ⟨f0,f1,f2,-⟩:=F
  --> f0 : r 0 = 0
  --> f1 : ∀ i < 1200, 0 ≤ r i ∧ 13.76 / √(225 + r i ^ 2) - 12 * u i + (∑ k ∈ range 6, g i k * g i k) / 2 ≤ 0.4711
  --> f2 : ∀ i < 1200, ∀ j < 1200, u i + u j + ∑ k ∈ range 6, g i k * g j k ≤ if i < 1199 ∧ j < 1199 then 1 / (r (i + 1) + r (j + 1)) else 0
  have e (i):∃n<1200,r n≤t i ∧ (n<1199→t i≤r (n+1)):=
    ⟨Nat.findGreatest (fun n=>r n≤t i) 1199,Nat.lt_succ_of_le (Nat.findGreatest_le _),Nat.findGreatest_spec (P:=fun n=>r n≤t i) (Nat.zero_le _) (by have:r 0=_:=f0; simpa [this] using t0 i),fun l=>(not_le.1 (Nat.findGreatest_is_greatest (P:=fun n=>r n≤t i) (Nat.lt_succ_self _) l)).le⟩
  choose n N l v using e
  --> n : I → ℕ;  N : ∀ (i : I), n i < 1200;  l : ∀ (i : I), r (n i) ≤ t i
  --> v : ∀ (i : I), n i < 1199 → t i ≤ r (n i + 1)
  have b:=offl (A:=fun i j=>u (n i)+u (n j)+∑k∈range 6,g (n i) k*g (n j) k) (B:=B) (fun i j e=>by
    --> i j : I;  e : i ≠ j  ⊢ u (n i) + u (n j) + ∑ k ∈ range 6, g (n i) k * g (n j) k ≤ B i j
    obtain ⟨p,q⟩:=h i j e
    --> p : 0 < t i + t j;  q : 1 / (t i + t j) ≤ B i j
    refine (f2 _ (N i) _ (N j)).trans (le_trans ?_ q)
    --> ⊢ (if n i < 1199 ∧ n j < 1199 then 1 / (r (n i + 1) + r (n j + 1)) else 0) ≤ 1 / (t i + t j)
    try push_cast
    split_ifs with c
    --> c : n i < 1199 ∧ n j < 1199  ⊢ 1 / (r (n i + 1) + r (n j + 1)) ≤ 1 / (t i + t j)
    · exact one_div_le_one_div_of_le p (add_le_add (v i c.1) (v j c.2))
    --> c : ¬(n i < 1199 ∧ n j < 1199)  ⊢ 0 ≤ 1 / (t i + t j)
    · positivity)
  --> b : ∑ i, ∑ j, off i j * (u (n i) + u (n j) + ∑ k ∈ range 6, g (n i) k * g (n j) k) ≤ ∑ i, ∑ j, off i j * B i j
  have a (i):13.76*(1/√(225+t i^2))-12*u (n i)+1/2*∑k∈range 6,g (n i) k*g (n i) k≤0.4711 := by
    obtain ⟨p,q⟩:=f1 _ (N i)
    --> p : 0 ≤ r (n i)
    --> q : 13.76 / √(225 + r (n i) ^ 2) - 12 * u (n i) + (∑ k ∈ range 6, g (n i) k * g (n i) k) / 2 ≤ 0.4711
    try push_cast at p q
    have:1/√(225+t i^2)≤1/√(225+r (n i)^2):=by gcongr; /-> ⊢ r (n i) ≤ t i -/ exact l i
    linear_combination q+13.76*this
  have A:=sum_le_sum (s:=univ) fun i _=>a i
  --> A : ∑ i, (13.76 * (1 / √(225 + t i ^ 2)) - 12 * u (n i) + 1 / 2 * ∑ k ∈ range 6, g (n i) k * g (n i) k) ≤ ∑ i, 0.4711
  simp only [sum_add_distrib,sum_sub_distrib,←mul_sum,sum_const,card_univ,Fintype.card_fin,nsmul_eq_mul,Nat.cast_ofNat] at A
  --> A : 13.76 * ∑ i, 1 / √(225 + t i ^ 2) - 12 * ∑ i, u (n i) + 1 / 2 * ∑ i, … ≤ 13 * 0.4711
  simp only [mul_add,sum_add_distrib,offu,offv] at b
  --> b : 6 * ∑ i, u (n i) + 6 * ∑ i, u (n i) + ∑ x, ∑ x_1, off x x_1 * ∑ k ∈ range 6, g (n x) k * g (n x_1) k ≤ ∑ i, ∑ j, off i j * B i j
  rw [offs] at b
  --> b : 6 * ∑ i, u (n i) + 6 * ∑ i, u (n i) + (∑ i, ∑ j, ∑ k ∈ range 6, g (n i) k * g (n j) k - ∑ i, ∑ k ∈ range 6, g (n i) k * g (n i) k) / 2 ≤ ∑ i, ∑ j, off i j * B i j
  have:0≤∑i,∑j,∑k∈range 6,g (n i) k*g (n j) k:=by
    simp only [sum_comm (s:=(univ:Finset I)) (t:=range 6),←sum_mul_sum]; /-> ⊢ 0 ≤ ∑ x ∈ range 6, (∑ i, g (n i) x) * ∑ i, g (n i) x -/ exact sum_nonneg fun _ _=>mul_self_nonneg _
  linarith
lemma upper (F:Facts) (E) : LB 1 E→LB 0 (E-(13*(0.4711+0.04937)-CI)) := by
  obtain ⟨θ,s,t,d,P⟩:=cut 5 le_rfl
  --> θ : ℝ → ℝ;  s : ContDiff ℝ (↑⊤) θ;  t : ∀ z ≤ 0, θ z = 0
  --> d : ∀ (z : ℝ), deriv θ z ^ 2 ≤ (1.571 / 5) ^ 2;  P : ∀ (z : ℝ), Pr 5 z (Real.sin (θ z) ^ 2)
  refine cmpr (.inr rfl) (.inl rfl) θ s t fun x ne _=>?_
  --> x : X;  ne : ∀ (i j : I), i ≠ j → x i ≠ x j;  x✝ : 0 ≠ 0 → ∀ (i : I), 0 < (x i).ofLp 2
  --> ⊢ Y 1 0 (fun i => Real.sin (θ ((x i).ofLp 2)) ^ 2) x + 1 / 2 * ∑ i, deriv θ ((x i).ofLp 2) ^ 2 ≤ U 0 1 x + (13 * (0.4711 + 4937e-5) - CI)
  set p:=fun i=>Real.sin (θ (x i 2))^2
  --> ⊢ Y 1 0 p x + 1 / 2 * ∑ i, deriv θ ((x i).ofLp 2) ^ 2 ≤ U 0 1 x + (13 * (0.4711 + 4937e-5) - CI)
  have h (i):Pr 5 (x i 2) (p i):=P _
  clear_value p
  have a (i):p i*aa 1 (x i)+1/2*deriv θ (x i 2)^2≤aa 0 (x i)+0.04937+13.76/13*av fun n=>1/√(225+‖x i-O n‖^2) := by
    have l:=hi2 F (h i)
    --> l : ∀ (n : Fin 3), 13 * ((1 - p i) * (1 / ‖x i - R n‖) + p i * (1 / ds (x i) (R n))) - p i / (4 * |(x i).ofLp 2|) ≤ 13.76 * (1 / √(225 + ‖x i - O n‖ ^ 2))
    simp only [aa,av]
    linear_combination 4/13*l 0+8/13*l 1+1/13*l 2+1/2*d (x i 2)
  have b (n):=many F (fun i=>‖x i-O n‖) (fun _=>norm_nonneg _) (fun i j=>bb 0 (x i) (x j)-p i*p j*bb 1 (x i) (x j)) (fun i j e=>by
    --> n : Fin 3;  i j : I;  e : i ≠ j
    --> ⊢ 0 < ‖x i - O n‖ + ‖x j - O n‖ ∧ 1 / (‖x i - O n‖ + ‖x j - O n‖) ≤ bb 0 (x i) (x j) - p i * p j * bb 1 (x i) (x j)
    have u:=norm_sub_pos_iff.2 (ne i j e)
    --> u : 0 < ‖x i - x j‖
    have tr (y):‖x i-y‖≤‖x i-O n‖+‖y-O n‖:=by simpa only [dist_eq_norm] using dist_triangle_right (x i) y (O n)
    have q:=one_div_le_one_div_of_le u (tr _)
    --> q : 1 / (‖x i - O n‖ + ‖x j - O n‖) ≤ 1 / ‖x i - x j‖
    refine ⟨u.trans_le (tr _),?_⟩
    --> ⊢ 1 / (‖x i - O n‖ + ‖x j - O n‖) ≤ bb 0 (x i) (x j) - p i * p j * bb 1 (x i) (x j)
    unfold bb
    --> ⊢ 1 / (‖x i - O n‖ + ‖x j - O n‖) ≤ 1 / ‖x i - x j‖ - 0 * (1 / ds (x i) (x j)) - p i * p j * (1 / ‖x i - x j‖ - 1 * (1 / ds (x i) (x j)))
    rcases le_or_gt (x i 2) 0 with v|v
    --> v : (x i).ofLp 2 ≤ 0
    · rw [(h i).l v]; /-> ⊢ 1 / (‖x i - O n‖ + ‖x j - O n‖) ≤ … - 0 * p j * … -/ linarith
    --> v : 0 < (x i).ofLp 2
    rcases le_or_gt (x j 2) 0 with w|w
    --> w : (x j).ofLp 2 ≤ 0
    · rw [(h j).l w]; /-> ⊢ 1 / (‖x i - O n‖ + ‖x j - O n‖) ≤ … - p i * 0 * … -/ linarith
    --> w : 0 < (x j).ofLp 2
    have r:1/(‖x i-O n‖+‖x j-O n‖)≤1/ds (x i) (x j):=one_div_le_one_div_of_le ((add_pos v w).trans_le (dz _ _)) ((tr _).trans_eq (by simp [dn,O]))
    linarith [mul_le_mul_of_nonneg_left r (mul_nonneg (h i).a (h j).a),mul_le_mul_of_nonneg_left q (sub_nonneg.2 (mul_le_one₀ (h i).b (h j).a (h j).b))])
  --> b : ∀ (n : Fin 3), 13.76 * ∑ i, 1 / √(225 + ‖x i - O n‖ ^ 2) ≤ ∑ i, ∑ j, off i j * (bb 0 (x i) (x j) - p i * p j * bb 1 (x i) (x j)) + 13 * 0.4711
  have A:=sum_le_sum (s:=univ) fun i _=>a i
  --> A : ∑ i, (p i * aa 1 (x i) + 1 / 2 * deriv θ ((x i).ofLp 2) ^ 2) ≤ ∑ i, (aa 0 (x i) + 4937e-5 + 13.76 / 13 * av fun n => 1 / √(225 + ‖x i - O n‖ ^ 2))
  simp only [av,sum_add_distrib,←mul_sum,sum_const,card_univ,Fintype.card_fin,nsmul_eq_mul,Nat.cast_ofNat] at A
  --> A : ∑ x_1, p x_1 * aa 1 (x x_1) + 1 / 2 * ∑ i, deriv θ ((x i).ofLp 2) ^ 2 ≤ ∑ x_1, aa 0 (x x_1) + 13 * 4937e-5 + 13.76 / 13 * (4 * ∑ i, 1 / √(225 + ‖x i - O 0‖ ^ 2) + 8 * ∑ i, 1 / √(225 + ‖x i - O 1‖ ^ 2) + ∑ x_1, 1 / √(225 + ‖x x_1 - O 2‖ ^ 2))
  simp only [mul_sub,sum_sub_distrib] at b
  --> b : ∀ (n : Fin 3), … ≤ ∑ x_1, ∑ x_2, off x_1 x_2 * bb 0 (x x_1) (x x_2) - ∑ x_1, ∑ x_2, off x_1 x_2 * (p x_1 * p x_2 * bb 1 (x x_1) (x x_2)) + 13 * 0.4711
  simp only [Y,U,CC,wl,zero_mul,mul_zero,sum_const_zero,Pi.one_apply,one_mul]; /-> ⊢ nuclearRepulsion nuclei - CI + ∑ i, p i * aa 1 (x i) + ∑ i, ∑ j, off i j * (p i * p j * bb 1 (x i) (x j)) - 0 + 1 / 2 * ∑ x_1, deriv θ ((x x_1).ofLp 2) ^ 2 ≤ nuclearRepulsion nuclei - 0 + ∑ x_1, aa 0 (x x_1) + ∑ x_1, ∑ x_2, off x_1 x_2 * bb 0 (x x_1) (x x_2) + (13 * (0.4711 + 4937e-5) - CI) -/ linarith [b 0,b 1,b 2]
lemma ci : 2.8074≤CI ∧ CI≤2.8078 := by
  let m:Fin 3→Fin 3→ℝ:=![![30,30.1306,30.1034],![30.1306,30,30.4638],![30.1034,30.4638,30]]
  have a (i j):m i j≤ds (R i) (R j) ∧ ds (R i) (R j)≤ m i j+0.0002 ∧ 0 < m i j:=by
    rw [de]; /-> ⊢ m i j ≤ √(((R i).ofLp 0 - (R j).ofLp 0) ^ 2 + ((R i).ofLp 1 - (R j).ofLp 1) ^ 2 + ((R i).ofLp 2 + (R j).ofLp 2) ^ 2) ∧ √(((R i).ofLp 0 - (R j).ofLp 0) ^ 2 + ((R i).ofLp 1 - (R j).ofLp 1) ^ 2 + ((R i).ofLp 2 + (R j).ofLp 2) ^ 2) ≤ m i j + 2e-4 ∧ 0 < m i j -/ refine ⟨Real.le_sqrt_of_sq_le ?_,Real.sqrt_le_iff.2 ?_,?_⟩ <;> fin_cases i <;> fin_cases j <;> simp [m,R] <;> norm_num
  have u (i j):=one_div_le_one_div_of_le (a i j).2.2 (a i j).1
  --> u : ∀ (i j : Fin 3), 1 / ds (R i) (R j) ≤ 1 / m i j
  have v (i j):=one_div_le_one_div_of_le ((a i j).2.2.trans_le (a i j).1) (a i j).2.1
  --> v : ∀ (i j : Fin 3), 1 / (m i j + 2e-4) ≤ 1 / ds (R i) (R j)
  have k {A B:Fin 3→ℝ} (h:∀i,A i≤B i):av A≤av B:=by unfold av; /-> ⊢ 4 * A 0 + 8 * A 1 + A 2 ≤ 4 * B 0 + 8 * B 1 + B 2 -/ linarith [h 0,h 1,h 2]
  unfold CI; rw [le_div_iff₀ two_pos,div_le_iff₀ two_pos]
  --> ⊢ (2.8074 * 2 ≤ av fun n => av fun m => 1 / ds (R n) (R m)) ∧ (av fun n => av fun m => 1 / ds (R n) (R m)) ≤ 2.8078 * 2
  exact ⟨le_trans (by simp [av,m]; norm_num) (k fun i=>k (v i)),(k fun i=>k (u i)).trans (by simp [av,m]; /-> ⊢ 4 * (4 * 30⁻¹ + 8 * 30.1306⁻¹ + 30.1034⁻¹) + 8 * (4 * 30.1306⁻¹ + 8 * 30⁻¹ + 30.4638⁻¹) + (4 * 30.1034⁻¹ + 8 * 30.4638⁻¹ + 30⁻¹) ≤ 2.8078 * 2 -/ norm_num)⟩
theorem main : Facts → Claim (-6.7121) ∧ ¬Claim (3.9588) := by
  intro F
  --> F : Facts
  obtain ⟨a,b⟩:=fin (lower F) (upper F)
  --> a : -(CI + 13 * (0.29175 + 857e-5)) ≤ quantity;  b : quantity ≤ 13 * (0.4711 + 4937e-5) - CI
  unfold Claim
  --> ⊢ -6.7121 ≤ quantity ∧ ¬3.9588 ≤ quantity
  exact ⟨by linarith [ci.2],not_le.2 (by linarith [ci.1])⟩
```
